# Energy of the complex BH₃·BeH₂: bounds proved in Lean

## Problem

I want rigorous lower and upper bounds on the ground-state energy of the complex BH₃·BeH₂, in hartree. It has 14 electrons, whose total spin is free. The Hamiltonian is the nonrelativistic Coulomb one, with fixed point nuclei, and the energy includes their repulsion. The Lean file below gives their positions in bohr.

## Result

The exact value is between -88.7872 and -42.1416. The bounds differ by 53% of the size of the lower one.

## The claim in Lean 4

```lean
import Mathlib

open MeasureTheory

abbrev Space := EuclideanSpace ℝ (Fin 3)

/-- `N` quantum particles: their masses, their potential energy, and a condition on their wave function. -/
structure Particles (N : ℕ) where
  mass : Fin N → ℝ
  potential : (Fin N → Space) → ℝ
  Allowed : ((Fin N → Space) → ℝ) → Prop

def Particles.IsState {N : ℕ} (S : Particles N) (ψ : (Fin N → Space) → ℝ) : Prop :=
  ContDiff ℝ (⊤ : ℕ∞) ψ ∧ HasCompactSupport ψ ∧ S.Allowed ψ ∧ ∫ x, ψ x ^ 2 = 1

noncomputable def kinetic {N : ℕ} (mass : Fin N → ℝ) (ψ : (Fin N → Space) → ℝ)
    (x : Fin N → Space) : ℝ :=
  ∑ i, ∑ k, fderiv ℝ ψ x (Pi.single i (EuclideanSpace.single k 1)) ^ 2 / (2 * mass i)

noncomputable def Particles.energy {N : ℕ} (S : Particles N) (ψ : (Fin N → Space) → ℝ) : ℝ :=
  ∫ x, (kinetic S.mass ψ x + S.potential x * ψ x ^ 2)

noncomputable def Particles.groundEnergy {N : ℕ} (S : Particles N) : ℝ :=
  sInf (S.energy '' {ψ | S.IsState ψ})

/-- The Pauli principle for electrons, of which the first `up` have spin up and the rest spin down. -/
def Pauli {N : ℕ} (up : ℕ) (ψ : (Fin N → Space) → ℝ) : Prop :=
  ∀ i j : Fin N, i ≠ j → (i.val < up ↔ j.val < up) → ∀ x, ψ (x ∘ Equiv.swap i j) = -ψ x

/-- The Coulomb energy of electrons at `x`, among nuclei given as (charge, position). -/
noncomputable def coulomb {N : ℕ} (nuclei : List (ℝ × Space)) (x : Fin N → Space) : ℝ :=
  ∑ i, ((∑ j ∈ Finset.Iio i, 1 / ‖x i - x j‖) - (nuclei.map fun n => n.1 / ‖x i - n.2‖).sum)

/-- The Coulomb repulsion of the nuclei, with each pair counted once. -/
noncomputable def nuclearRepulsion : List (ℝ × Space) → ℝ
  | [] => 0
  | n :: rest => (rest.map fun m => n.1 * m.1 / ‖n.2 - m.2‖).sum + nuclearRepulsion rest

/-- `N` electrons, `up` of them with spin up, among fixed nuclei. -/
noncomputable def molecule (N up : ℕ) (nuclei : List (ℝ × Space)) : Particles N where
  mass _ := 1
  potential x := coulomb nuclei x + nuclearRepulsion nuclei
  Allowed := Pauli up

/-- The same particles, with a further condition on their wave function. -/
def Particles.restrict {N : ℕ} (S : Particles N) (P : ((Fin N → Space) → ℝ) → Prop) : Particles N :=
  { S with Allowed := fun ψ => S.Allowed ψ ∧ P ψ }

/-- The same particles, with `V` added to their potential energy. -/
def Particles.perturb {N : ℕ} (S : Particles N) (V : (Fin N → Space) → ℝ) : Particles N :=
  { S with potential := fun x => S.potential x + V x }

/-- The energy levels, by the min-max principle. They are counted from 0, with multiplicity. -/
noncomputable def Particles.level {N : ℕ} (S : Particles N) (k : ℕ) : ℝ :=
  sInf {E | ∃ ψ : Fin (k + 1) → (Fin N → Space) → ℝ, ∀ c : Fin (k + 1) → ℝ, ∑ a, c a ^ 2 = 1 →
    S.IsState (∑ a, c a • ψ a) ∧ S.energy (∑ a, c a • ψ a) ≤ E}

noncomputable def mean {N : ℕ} (f ψ : (Fin N → Space) → ℝ) : ℝ :=
  ∫ x, f x * ψ x ^ 2

/-- The value of `A` in the ground state, or its least value if there are several: the lower limit of
`A ψ` as the energy of `ψ` tends to the lowest. -/
noncomputable def Particles.groundValue {N : ℕ} (S : Particles N) (A : ((Fin N → Space) → ℝ) → ℝ) : ℝ :=
  sSup {a | ∃ ε > 0, ∀ ψ, S.IsState ψ → S.energy ψ ≤ S.groundEnergy + ε → a ≤ A ψ}

noncomputable def nuclei : List (ℝ × Space) :=
  [(5, !₂[0, 0, 1.522]), (1, !₂[1.88, 0, -0.104]), (1, !₂[0, 1.883, 2.697]),
   (1, !₂[0, -1.883, 2.697]), (4, !₂[0, 0, -2.073]), (1, !₂[0, 0, -4.506]),
   (1, !₂[-1.88, 0, -0.104])]

noncomputable def quantity : ℝ :=
  (molecule 14 7 nuclei).groundEnergy

def Claim (bound : ℝ) : Prop :=
  bound ≤ quantity
```

## Numerical facts

These assertions were checked in ball arithmetic. The proof assumes them, as the proposition `Facts` about exact real numbers, with their definitions in the namespace `Numerics`. A body of `...` stands for an array in the certificate.

```python
bits=128
def nk() -> Nat: ...
def kt(k:Nat) -> Real: ...
def kc(k:Nat) -> Real: ...
def kb(k:Nat,l:Nat) -> Real: ...
def km(k:Nat,a:Nat,l:Nat) -> Real: ...
def pc(a:Nat,l:Nat) -> Real: ...
def rr(i:Nat) -> Real: ...
def sr(i:Nat) -> Real: ...
def uu(a:Nat,b:Nat,i:Nat) -> Real: ...
def mu(a:Nat) -> Real: ...
def al(a:Nat) -> Real: ...
def ce(a:Nat,k:Nat) -> Real: ...
def c0(a:Nat,p:Nat) -> Real: ...
def ZZ(a:Nat) -> Real:
    return 5.0 if a==0 else 4.0 if a==4 else 1.0
def XX(a:Nat,k:Nat) -> Real:
    return (1.88 if a==1 else -1.88 if a==6 else 0) if k==0 else (1.883 if a==2 else -1.883 if a==3 else 0) if k==1 else (1.522 if a==0 else 2.697 if a==2 or a==3 else -2.073 if a==4 else -4.506 if a==5 else -0.104)
@table(7,7)
def DD(a:Nat,b:Nat) -> Real:
    return sum((XX(a,k)-XX(b,k))**2 for k in range(3))
def ov(a:Real,b:Real,R:Real) -> Real:
    return exp(-(a*b/(a+b))*R)*sqrt(pi/(a+b))**3
def ww(R:Real) -> Real:
    return sum(kc(k)*ov(kt(k),kt(k),R) for k in range(nk()))
def UU(a:Nat,R:Real) -> Real:
    return sum(kc(k)*sum(km(k,a,l)*ov(kt(k),kb(k,l),R) for l in range(16)) for k in range(nk()))
def PP(a:Nat,r:Real) -> Real:
    return sum(pc(a,l)*r**l for l in range(8))
def QQ(a:Nat,r:Real) -> Real:
    return sum((real(l)+1)*(pc(a,l)*r**l) for l in range(8))
def fr(a:Nat,r:Real) -> Real:
    return ZZ(a)/(1+r*PP(a,r))
def loss(a:Nat,r:Real,s:Real) -> Real:
    return fr(a,r)*PP(a,s)+fr(a,r)**2*QQ(a,s)/ZZ(a)/2
@table(7,5001)
def ft(a:Nat,i:Nat) -> Real:
    return fr(a,rr(i))
def cu(a:Nat,b:Nat,i:Nat,j:Nat) -> Real:
    nu=rr(i+1 if i<5000 else i)**2+rr(j+1 if j<5000 else j)**2-DD(a,b)
    return ft(a,i+1)*ft(b,j+1)*(nu/(2*rr(i+1)*rr(j+1))) if i<5000 and j<5000 and nu<=0 else ft(a,i)*ft(b,j)*(min(1,nu/(2*rr(i)*rr(j))) if 0<i and i<5000 and 0<j and j<5000 else 1)
@table(7,7)
def dd(a:Nat,b:Nat) -> Real:
    return sqrt(DD(a,b))
assert all(0<kt(k) and 0<=kc(k) and all(0<kb(k,l) and all(0<=km(k,a,l) for a in range(7)) for l in range(16)) for k in range(nk()))
assert all(0<=pc(a,l) for a in range(7) for l in range(8))
assert rr(0)==0 and sr(0)==0 and all(0<rr(i+1) for i in range(5000))
assert all(ww(sr(i)**2)-0.000001<=(1/sr(i+1) if i<100000 else 0) for i in range(100001))
assert all((i<5000 and j<5000 and rr(i+1)+rr(j+1)<dd(a,b)) or (i<5000 and rr(i+1)+dd(a,b)<rr(j)) or (j<5000 and rr(j+1)+dd(a,b)<rr(i)) or cu(a,b,i,j)<=uu(a,b,i)+uu(b,a,j) for i in range(5001) for j in range(5001) for a in range(7) for b in range(a))
assert all(uu(a,a,i)==0 and mu(a)+ft(a,i)**2/2+sum(uu(a,b,i) for b in range(7))<=(UU(a,rr(i+1)**2)-loss(a,rr(i),rr(i+1)) if i<5000 else -(5*ZZ(a)/rr(i))) for a in range(7) for i in range(5001))
self0=sum(kc(k)*sum(km(k,a,l)*km(k,b,m)*ov(kb(k,l),kb(k,m),DD(a,b)) for a in range(7) for l in range(16) for b in range(7) for m in range(16)) for k in range(nk()))
enuc=sum(ZZ(a)*ZZ(b)/sqrt(DD(b,a)) for a in range(7) for b in range(a))
low=14*sum(mu(a) for a in range(7))-self0/2-7*ww(0)-0.000091+enuc
def cb(p:Real,R:Real) -> Real:
    return 2/sqrt(pi)*sqrt(p)*boys(0,p*R)
@table(53,53)
def SS(p:Nat,q:Nat) -> Real:
    return ov(al(p),al(q),sum((ce(p,k)-ce(q,k))**2 for k in range(3)))
@table(53,53,3)
def cen(p:Nat,q:Nat,k:Nat) -> Real:
    return (al(p)*ce(p,k)+al(q)*ce(q,k))/(al(p)+al(q))
def TT(p:Nat,q:Nat,k:Nat) -> Real:
    return 4*al(p)*al(q)*SS(p,q)*(1/(2*(al(p)+al(q)))+(cen(p,q,k)-ce(p,k))*(cen(p,q,k)-ce(q,k)))
def VV(p:Nat,q:Nat,a:Nat) -> Real:
    return SS(p,q)*cb(al(p)+al(q),sum((cen(p,q,k)-XX(a,k))**2 for k in range(3)))
@table(53,53,53,53)
def eri(p:Nat,q:Nat,r:Nat,s:Nat) -> Real:
    return SS(p,q)*SS(r,s)*cb((al(p)+al(q))*(al(r)+al(s))/((al(p)+al(q))+(al(r)+al(s))),sum((cen(p,q,k)-cen(r,s,k))**2 for k in range(3)))
@table(7,53)
def sc(a:Nat,s:Nat) -> Real:
    return sum(c0(a,q)*SS(s,q) for q in range(53))
@table(7,53,53)
def proj(a:Nat,p:Nat,q:Nat) -> Real:
    @table(53)
    def v(r:Nat) -> Real:
        return 0 if a==0 else c0(a-1,r)-sum(proj(a-1,r,s)*sc(a-1,s) for s in range(53))
    return 0 if a==0 else proj(a-1,p,q)+v(p)*v(q)/sum(v(r)*v(s)*SS(r,s) for r in range(53) for s in range(53))
@table(7,53)
def vv(a:Nat,r:Nat) -> Real:
    return c0(a,r)-sum(proj(a,r,s)*sc(a,s) for s in range(53))
@table(7)
def nn(a:Nat) -> Real:
    return sum(vv(a,p)*vv(a,q)*SS(p,q) for p in range(53) for q in range(53))
@table(7,53)
def CC(a:Nat,p:Nat) -> Real:
    return vv(a,p)/sqrt(nn(a))
def JJ(a:Nat,b:Nat,c:Nat,d:Nat) -> Real:
    return sum(CC(a,p)*CC(b,q)*sum(CC(c,r)*CC(d,s)*eri(p,q,r,s) for r in range(53) for s in range(53)) for p in range(53) for q in range(53))
@table(7,7)
def J1(a:Nat,b:Nat) -> Real:
    return JJ(a,a,b,b)
@table(7,7)
def J2(a:Nat,b:Nat) -> Real:
    return JJ(a,b,b,a)
def TO(a:Nat,b:Nat,k:Nat) -> Real:
    return sum(CC(a,p)*CC(b,q)*TT(p,q,k) for p in range(53) for q in range(53))
def VO(a:Nat,b:Nat,k:Nat) -> Real:
    return sum(CC(a,p)*CC(b,q)*VV(p,q,k) for p in range(53) for q in range(53))
assert all(0<nn(a) for a in range(7)) and all(0<al(p) for p in range(53))
upp=sum(TO(i%7,i%7,k) for k in range(3) for i in range(14))/2+(sum(0 if i==j else J1(i%7,j%7)-(J2(i%7,j%7) if i//7==j//7 else 0) for i in range(14) for j in range(14))/2-sum(ZZ(a)*sum(VO(i%7,i%7,a) for i in range(14)) for a in range(7))+enuc)
assert -88.7872<=show(low) and show(upp)<-42.1416
```

The certificate's arrays, by value or by size: al: 53; ce: 53 × 3; c0: 7 × 53; nk = 15; kt: 15; kc: 15; kb: 15 × 16; km: 15 × 7 × 16; pc: 7 × 8; rr: 5001; sr: 100001; uu: 7 × 7 × 5001; mu: 7.

The calls to `show` printed:

```text
[-88.77657367794145802566732 +/- 7.00e-25]
[-42.14161256568667015275497 +/- 2.69e-24]
```

## Proof

Comments that start with `-->` or `/->` are Lean's own output: what is new in the first goal and its hypotheses before the next tactic, apart from very long entries. In them, … is a subterm that hasn't changed since that goal or hypothesis was last shown.

```lean
open Numerics Finset
noncomputable section
set_option maxHeartbeats 1000000
section
variable {α β ι : Type*} [MeasureSpace α] [MeasureSpace β] {f g : α → ℝ} {a b : ℝ}
def HI (f : α → ℝ) (a : ℝ) : Prop := Integrable f ∧ ∫ x, f x = a
lemma HI.cg (h : HI f a) (e : ∀ x, g x = f x) (v : b = a) : HI g b := by rwa [funext e,v]
lemma HI.add (h : HI f a) (k : HI g b) : HI (fun x => f x+g x) (a+b) := ⟨h.1.add k.1,by rw [integral_add h.1 k.1,h.2,k.2]⟩
lemma HI.sub (h : HI f a) (k : HI g b) : HI (fun x => f x-g x) (a-b) := ⟨h.1.sub k.1,by rw [integral_sub h.1 k.1,h.2,k.2]⟩
lemma HI.mul (h : HI f a) (c : ℝ) : HI (fun x => c*f x) (c*a) := ⟨h.1.const_mul c,by rw [integral_const_mul,h.2]⟩
lemma HI.div (h : HI f a) (c : ℝ) : HI (fun x => f x/c) (a/c) := ⟨h.1.div_const c,by rw [integral_div,h.2]⟩
lemma HI.sum (s : Finset ι) {f : ι → α → ℝ} {a : ι → ℝ} (h : ∀ i ∈ s, HI (f i) (a i)) : HI (fun x => ∑ i ∈ s,f i x) (∑ i ∈ s,a i) := …  -- left out, as it's much like another proof
lemma HI.pi [Fintype ι] [SigmaFinite (volume : Measure α)] {f : ι → α → ℝ} {a : ι → ℝ} (h : ∀ i, HI (f i) (a i)) : HI (fun x : ι → α => ∏ i,f i (x i)) (∏ i,a i) := …  -- left out, as it's much like another proof
lemma HI.pr [SigmaFinite (volume : Measure α)] [SigmaFinite (volume : Measure β)] {g : β → ℝ} (h : HI f a) (k : HI g b) : HI (fun x : α × β => f x.1*g x.2) (a*b) :=
 ⟨h.1.mul_prod k.1,by rw [← h.2,← k.2]; exact integral_prod_mul f g⟩
lemma HI.mp (h : HI f a) {e : β ≃ᵐ α} (m : MeasurePreserving e) : HI (fun x => f (e x)) a :=
 ⟨m.integrable_comp_of_integrable h.1,(m.integral_comp' f).trans h.2⟩
lemma HI.le (h : HI f a) (k : HI g b) (l : ∀ x,f x  ≤  g x) : a  ≤  b := by rw [← h.2,← k.2]; exact integral_mono h.1 k.1 l
lemma HI.fub [SigmaFinite (volume : Measure α)] [SigmaFinite (volume : Measure β)] {F : α × β → ℝ} (k : HI f a) (h : ∀ x,HI (fun y => F (x,y)) (f x)) (m : Measurable F) (p : ∀ x,0  ≤  F x) : HI F a := by
 have e := fun x => (h x).2
 --> e : ∀ (x : α), ∫ (x_1 : β), (fun y => F (x, y)) x_1 = f x
 have i : Integrable F (volume.prod volume) := (integrable_prod_iff m.aestronglyMeasurable).2 ⟨.of_forall fun x => (h x).1,by simpa only [Real.norm_of_nonneg (p _),e] using k.1⟩
 exact ⟨i,(integral_prod F i).trans (by simpa only [e] using k.2)⟩
end
def ga (a : ℝ) (A x : Space) := Real.exp (-a*‖x-A‖^2)
def nr (a : ℝ) := √(Real.pi/a)^3
lemma nsq (x y : Space) : ‖x-y‖^2=∑ k,(x k-y k)^2 := by simp [EuclideanSpace.norm_sq_eq]
lemma sp3 {f : Fin 3 → ℝ → ℝ} {a : Fin 3 → ℝ} (h : ∀ i,HI (f i) (a i)) : HI (fun x : Space => ∏ i,f i (x i)) (∏ i,a i) :=
 (HI.pi h).mp (EuclideanSpace.volume_preserving_symm_measurableEquiv_toLp (Fin 3))
lemma g1 {p : ℝ} (h : 0<p) (A a b c : ℝ) : HI (fun x => (a+b*(x-A)+c*(x-A)^2)*Real.exp (-p*(x-A)^2)) ((a+c/(2*p))*√(Real.pi/p)) := …  -- left out, as it's proved elsewhere
lemma gi {p : ℝ} (h : 0<p) (A) : HI (ga p A) (nr p) :=
 (sp3 fun k => g1 h (A k) 1 0 0).cg (fun x => by simp only [ga,nsq,mul_sum,Real.exp_sum]; simp) (by simp [nr])
lemma gm {p : ℝ} (h : 0<p) (P : Space) (a b : ℝ) (k) : HI (fun x : Space => (x k-a)*(x k-b)*ga p P x) ((1/(2*p)+(P k-a)*(P k-b))*nr p) := by
 refine (sp3 fun l => g1 h (P l) (if l=k then (P k-a)*(P k-b) else 1) (if l=k then 2*P k-a-b else 0) (if l=k then 1 else 0)).cg (fun x => ?_) ?_
 --> x : Space
 --> ⊢ … = ∏ i, ((if i = k then (P.ofLp k - a) * (P.ofLp k - b) else 1) + (if i = k then 2 * P.ofLp k - a - b else 0) * (x.ofLp i - P.ofLp i) + (if i = k then 1 else 0) * (x.ofLp i - P.ofLp i) ^ 2) * Real.exp (-p * (x.ofLp i - P.ofLp i) ^ 2)
 all_goals
  rw [prod_mul_distrib,prod_eq_single k (by intro l _ e; simp [e]) (by simp)]
  simp only [ga,nsq,mul_sum,Real.exp_sum,if_true,nr,Fin.prod_const]; ring
def mid (a b : ℝ) (A B : Space) : Space := (a+b)⁻¹ • (a • A+b • B)
lemma gg {a b : ℝ} (h : 0<a+b) (A B x) : ga a A x*ga b B x=ga (a*b/(a+b)) B A*ga (a+b) (mid a b A B) x := by
 simp only [ga,← Real.exp_add,nsq]; congr 1; simp [mid,Fin.sum_univ_three]; field_simp; ring
lemma go {a b : ℝ} (h : 0<a+b) (A B) : HI (fun x => ga a A x*ga b B x) (ov a b (‖A-B‖^2)) := ((gi h _).mul _).cg (gg h A B) rfl
lemma subs {p : ℝ} (h : 0<p) (R : ℝ) : HI ((Set.Ioi (0:ℝ)).indicator fun t => √(p/(p+t^2))^3*Real.exp (-(p*t^2/(p+t^2))*R)) (√p*boys 0 (p*R)) := by
 let u := fun t : ℝ => t/√(p+t^2)
 have P (t : ℝ) : 0<p+t^2 := by positivity
 have S (t) := Real.sq_sqrt (P t).le
 --> S : ∀ (t : ℝ), √(p + t ^ 2) ^ 2 = p + t ^ 2
 have Q (t) := Real.sqrt_pos.2 (P t)
 --> Q : ∀ (t : ℝ), 0 < √(p + t ^ 2)
 have d (t) : HasDerivAt u (p/√(p+t^2)^3) t := by
  refine ((hasDerivAt_id' t).div (((hasDerivAt_pow 2 t).const_add p).sqrt (P t).ne') (Q t).ne').congr_deriv ?_
  --> ⊢ (1 * √(p + t ^ 2) - t * (↑2 * t ^ (2 - 1) / (2 * √(p + t ^ 2)))) / √(p + t ^ 2) ^ 2 = p / √(p + t ^ 2) ^ 3
  have := Q t; norm_num; field_simp; /-> this : 0 < √(p + t ^ 2)  ⊢ √(p + t ^ 2) ^ 2 - t ^ 2 = p -/ linarith [S t]
 have m := (strictMono_of_hasDerivAt_pos d fun t => by positivity).injective.injOn (s:=Set.Ioi 0)
 --> m : Set.InjOn u (Set.Ioi 0)
 have im : u '' Set.Ioi 0=Set.Ioo 0 1 := by
  ext y; constructor
  --> y : ℝ  ⊢ y ∈ u '' Set.Ioi 0 → y ∈ Set.Ioo 0 1
  · rintro ⟨t,ht,rfl⟩; /-> t : ℝ;  ht : t ∈ Set.Ioi 0  ⊢ u t ∈ Set.Ioo 0 1 -/ exact ⟨div_pos ht (Q t),(div_lt_one (Q t)).2 (Real.lt_sqrt_of_sq_lt (by linarith))⟩
  --> y : ℝ  ⊢ y ∈ Set.Ioo 0 1 → y ∈ u '' Set.Ioi 0
  · rintro ⟨a,b⟩
    --> a : 0 < y;  b : y < 1
    have c : 0<1-y^2 := by nlinarith
    refine ⟨y*√(p/(1-y^2)),Set.mem_Ioi.2 (by positivity),?_⟩
    --> ⊢ u (y * √(p / (1 - y ^ 2))) = y
    have : p+(y*√(p/(1-y^2)))^2=p/(1-y^2) := by rw [mul_pow,Real.sq_sqrt (by positivity)]; field_simp; /-> ⊢ 1 - y ^ 2 + y ^ 2 = 1 -/ ring
    simp only [u,this]; /-> ⊢ y * √(p / (1 - y ^ 2)) / √(p / (1 - y ^ 2)) = y -/ field_simp
 let g := fun y : ℝ => √p*Real.exp (-(p*R)*y^2)
 have e (t : ℝ) : √(p/(p+t^2))^3*Real.exp (-(p*t^2/(p+t^2))*R)=|p/√(p+t^2)^3| • g (u t) := by
  rw [abs_of_pos (by positivity),Real.sqrt_div h.le]
  --> ⊢ (√p / √(p + t ^ 2)) ^ 3 * Real.exp (-(p * t ^ 2 / (p + t ^ 2)) * R) = (p / √(p + t ^ 2) ^ 3) • g (u t)
  simp only [g,u,div_pow,S,smul_eq_mul]; rw [pow_succ (√p) 2,Real.sq_sqrt h.le]; /-> ⊢ p * √p / √(p + t ^ 2) ^ 3 * … = p / √(p + t ^ 2) ^ 3 * (√p * Real.exp (-(p * R) * (t ^ 2 / (p + t ^ 2)))) -/ ring_nf
 simp only [e,HI]
 --> ⊢ Integrable ((Set.Ioi 0).indicator fun t => |p / √(p + t ^ 2) ^ 3| • g (u t)) volume ∧ ∫ (x : ℝ), (Set.Ioi 0).indicator (fun t => |p / √(p + t ^ 2) ^ 3| • g (u t)) x = √p * boys 0 (p * R)
 rw [integrable_indicator_iff measurableSet_Ioi,integral_indicator measurableSet_Ioi,← integrableOn_image_iff_integrableOn_abs_deriv_smul measurableSet_Ioi (fun t _ => (d t).hasDerivWithinAt) m,← integral_image_eq_integral_abs_deriv_smul measurableSet_Ioi (fun t _ => (d t).hasDerivWithinAt) m,im]
 --> ⊢ IntegrableOn g (Set.Ioo 0 1) volume ∧ ∫ (x : ℝ) in Set.Ioo 0 1, g x = √p * boys 0 (p * R)
 refine ⟨(Continuous.integrableOn_Icc (by fun_prop)).mono_set Set.Ioo_subset_Icc_self,?_⟩
 --> ⊢ ∫ (x : ℝ) in Set.Ioo 0 1, g x = √p * boys 0 (p * R)
 simp [g,boys,intervalIntegral.integral_of_le,integral_const_mul,integral_Ioc_eq_integral_Ioo]
lemma coul {α} [MeasureSpace α] [SigmaFinite (volume : Measure α)] {F d : α → ℝ} {p M R : ℝ} (h : 0<p) (mF : Measurable F) (md : Measurable d) (pF : ∀ x,0 ≤ F x) (pd : ∀ x,0 ≤ d x)
 (H : ∀ t : ℝ,0 ≤ t → HI (fun x => F x*Real.exp (-t*d x^2)) (M*(√(p/(p+t))^3*Real.exp (-(p*t/(p+t))*R)))) : HI (fun x => 1/d x*F x) (M*cb p R) := by
 have k : HI (fun z : ℝ × α => if 0<z.1 then F z.2*Real.exp (-z.1^2*d z.2^2) else 0) _ := ((subs h R).mul M).fub (fun t => by
  --> t : ℝ
  --> ⊢ HI (fun y => if 0 < (t, y).1 then F (t, y).2 * Real.exp (-(t, y).1 ^ 2 * d (t, y).2 ^ 2) else 0) (M * (Set.Ioi 0).indicator (fun t => √(p / (p + t ^ 2)) ^ 3 * Real.exp (-(p * t ^ 2 / (p + t ^ 2)) * R)) t)
  by_cases e : 0<t
  --> e : 0 < t
  · simpa [e] using H (t^2) (sq_nonneg t)
  --> e : ¬0 < t
  · simp [e,HI]) (Measurable.ite (measurableSet_lt measurable_const measurable_fst) (by fun_prop) measurable_const) (fun z => by have := pF z.2; /-> z : ℝ × α;  this : 0 ≤ F z.2  ⊢ 0 ≤ if 0 < z.1 then F z.2 * Real.exp (-z.1 ^ 2 * d z.2 ^ 2) else 0 -/ positivity)
 --> k : HI (fun z => if 0 < z.1 then F z.2 * Real.exp (-z.1 ^ 2 * d z.2 ^ 2) else 0) (M * (√p * boys 0 (p * R)))
 have l : HI _ _ := ⟨k.1.integral_prod_right,(integral_prod_symm _ k.1).symm.trans k.2⟩
 --> l : HI (fun y => ∫ (x : ℝ), if 0 < (x, y).1 then F (x, y).2 * Real.exp (-(x, y).1 ^ 2 * d (x, y).2 ^ 2) else 0) (M * (√p * boys 0 (p * R)))
 refine (l.mul (2/√Real.pi)).cg (fun x => ?_) (by unfold cb; /-> ⊢ M * (2 / √Real.pi * √p * boys 0 (p * R)) = 2 / √Real.pi * (M * (√p * boys 0 (p * R))) -/ ring)
 --> x : α
 --> ⊢ 1 / d x * F x = 2 / √Real.pi * ∫ (x_1 : ℝ), if 0 < (x_1, x).1 then F (x_1, x).2 * Real.exp (-(x_1, x).1 ^ 2 * d (x_1, x).2 ^ 2) else 0
 have e (t : ℝ) : (if 0<t then F x*Real.exp (-t^2*d x^2) else 0)=F x*(Set.Ioi 0).indicator (fun t => Real.exp (-d x^2*t^2)) t := by simp [Set.indicator,mul_comm]
 simp only [e]; rw [integral_const_mul,integral_indicator measurableSet_Ioi,integral_gaussian_Ioi,Real.sqrt_div Real.pi_pos.le,Real.sqrt_sq (pd x)]; /-> ⊢ 1 / d x * F x = 2 / √Real.pi * (F x * (√Real.pi / d x / 2)) -/ field_simp
lemma c1 {p : ℝ} (h : 0<p) (P A : Space) : HI (fun x => 1/‖x-A‖*ga p P x) (nr p*cb p (‖P-A‖^2)) := by
 refine coul h (by unfold ga; fun_prop) (by fun_prop) (fun _ => Real.exp_nonneg _) (fun _ => norm_nonneg _) fun t ht => (go (a:=p) (b:=t) (by positivity) P A).cg (fun _ => rfl) ?_
 --> t : ℝ;  ht : 0 ≤ t
 --> ⊢ nr p * (√(p / (p + t)) ^ 3 * Real.exp (-(p * t / (p + t)) * ‖P - A‖ ^ 2)) = ov p t (‖P - A‖ ^ 2)
 rw [nr,ov,← mul_assoc,← mul_pow,← Real.sqrt_mul (by positivity),div_mul_div_cancel₀ h.ne',mul_comm]
lemma c2 {p q : ℝ} (h : 0<p) (k : 0<q) (P Q : Space) : HI (fun x : Space × Space => 1/‖x.2-x.1‖*(ga p P x.1*ga q Q x.2)) (nr p*nr q*cb (p*q/(p+q)) (‖P-Q‖^2)) := by
 refine coul (by positivity) (by unfold ga; fun_prop) (by fun_prop) (fun _ => by unfold ga; positivity) (fun _ => norm_nonneg _) fun t ht => ?_
 --> t : ℝ;  ht : 0 ≤ t
 --> ⊢ HI (fun x => ga p P x.1 * ga q Q x.2 * Real.exp (-t * ‖x.2 - x.1‖ ^ 2)) (nr p * nr q * (√(p * q / (p + q) / (p * q / (p + q) + t)) ^ 3 * Real.exp (-(p * q / (p + q) * t / (p * q / (p + q) + t)) * ‖P - Q‖ ^ 2)))
 refine HI.cg (HI.fub ((go (a:=p) (b:=q*t/(q+t)) (by positivity) P Q).mul (nr (q+t))) (fun x => ?_) ?_ ?_) (fun _ => rfl) ?_
 --> x : Space
 --> ⊢ HI (fun y => ga p P (x, y).1 * ga q Q (x, y).2 * Real.exp (-t * ‖(x, y).2 - (x, y).1‖ ^ 2)) (nr (q + t) * (ga p P x * ga (q * t / (q + t)) Q x))
 · refine ((go (a:=q) (b:=t) (by positivity) Q x).mul (ga p P x)).cg (fun _ => mul_assoc _ _ _) ?_
   --> ⊢ nr (q + t) * (ga p P x * ga (q * t / (q + t)) Q x) = ga p P x * ov q t (‖Q - x‖ ^ 2)
   simp only [ov,nr,ga,norm_sub_rev Q]; /-> ⊢ √(Real.pi / (q + t)) ^ 3 * (Real.exp (-p * ‖x - P‖ ^ 2) * Real.exp (-(q * t / (q + t)) * ‖x - Q‖ ^ 2)) = Real.exp (-p * ‖x - P‖ ^ 2) * (Real.exp (-(q * t / (q + t)) * ‖x - Q‖ ^ 2) * √(Real.pi / (q + t)) ^ 3) -/ ring
 --> ⊢ Measurable fun x => ga p P x.1 * ga q Q x.2 * Real.exp (-t * ‖x.2 - x.1‖ ^ 2)
 · unfold ga; /-> ⊢ Measurable fun x => Real.exp (-p * ‖x.1 - P‖ ^ 2) * Real.exp (-q * ‖x.2 - Q‖ ^ 2) * Real.exp (-t * ‖x.2 - x.1‖ ^ 2) -/ fun_prop
 --> ⊢ ∀ (x : Space × Space), 0 ≤ ga p P x.1 * ga q Q x.2 * Real.exp (-t * ‖x.2 - x.1‖ ^ 2)
 · intro x; unfold ga; /-> x : Space × Space  ⊢ 0 ≤ Real.exp (-p * ‖x.1 - P‖ ^ 2) * Real.exp (-q * ‖x.2 - Q‖ ^ 2) * Real.exp (-t * ‖x.2 - x.1‖ ^ 2) -/ positivity
 --> ⊢ nr p * nr q * … = nr (q + t) * ov p (q * t / (q + t)) (‖P - Q‖ ^ 2)
 · rw [ov,mul_comm (Real.exp _),← mul_assoc,← mul_assoc]; congr 1
   --> ⊢ nr p * nr q * … = nr (q + t) * √(Real.pi / (p + q * t / (q + t))) ^ 3
   · simp only [nr,← mul_pow]; congr 1
     --> ⊢ √(Real.pi / p) * √(Real.pi / q) * … = √(Real.pi / (q + t)) * √(Real.pi / (p + q * t / (q + t)))
     rw [← Real.sqrt_mul (by positivity),← Real.sqrt_mul (by positivity),← Real.sqrt_mul (by positivity)]; congr 1; field_simp; /-> ⊢ p * (q + t) + q * t = p * q + (p + q) * t -/ ring
   --> ⊢ … = Real.exp (-(p * (q * t / (q + t)) / (p + q * t / (q + t))) * ‖P - Q‖ ^ 2)
   · congr 3; field_simp; /-> ⊢ t * (p * (q + t) + q * t) = t * (p * q + (p + q) * t) -/ ring
lemma one {n} (i : Fin (n+1)) {f : Fin (n+1) → Space → ℝ} {a : Fin (n+1) → ℝ} (h : ∀ k,k≠i → HI (f k) (a k)) {w : Space → ℝ} {v} (H : HI w v) : HI (fun x : Fin (n+1) → Space => w (x i)*∏ k ∈ univ.erase i,f k (x k)) (v*∏ k ∈ univ.erase i,a k) := by
 refine (HI.pi (f:=fun k => if k=i then w else f k) (a:=fun k => if k=i then v else a k) fun k => by split_ifs with e; exacts [H,h k e]).cg (fun x => ?_) ?_
 --> x : Fin (n + 1) → Space
 --> ⊢ w (x i) * ∏ k ∈ univ.erase i, f k (x k) = ∏ i_1, (if i_1 = i then w else f i_1) (x i_1)
 all_goals
  rw [← mul_prod_erase univ _ (mem_univ i)]; simp only [if_true]; congr 1; exact prod_congr rfl fun k e => by simp [ne_of_mem_erase e]
lemma two {i j : Fin 14} (e : j≠i) {f : Fin 14 → Space → ℝ} {a : Fin 14 → ℝ} (h : ∀ k,HI (f k) (a k)) {w : Space × Space → ℝ} {v} (H : HI (fun x => w x*(f i x.1*f j x.2)) v) : HI (fun x : Fin 14 → Space => w (x i,x j)*∏ k,f k (x k)) (v*∏ k,if k=i ∨ k=j then 1 else a k) := by
 obtain ⟨j,rfl⟩ := Fin.exists_succAbove_eq e
 --> j : Fin 13;  e : i.succAbove j ≠ i;  H : HI (fun x => w x * (f i x.1 * f (i.succAbove j) x.2)) v
 --> ⊢ HI (fun x => w (x i, x (i.succAbove j)) * ∏ k, f k (x k)) (v * ∏ k, if k = i ∨ k = i.succAbove j then 1 else a k)
 have A := (H.pr (HI.pi fun k => h (i.succAbove (j.succAbove k)))).mp (volume_preserving_prodAssoc.symm _)
 --> A : HI (fun x => w (MeasurableEquiv.prodAssoc.symm x).1 * (f i (MeasurableEquiv.prodAssoc.symm x).1.1 * f (i.succAbove j) (MeasurableEquiv.prodAssoc.symm x).1.2) * ∏ i_1, f (i.succAbove (j.succAbove i_1)) ((MeasurableEquiv.prodAssoc.symm x).2 i_1)) (v * ∏ i_1, a (i.succAbove (j.succAbove i_1)))
 have B := A.mp (e:=(MeasurableEquiv.refl Space).prodCongr (MeasurableEquiv.piFinSuccAbove (fun _ => Space) j)) ((MeasurePreserving.id volume).prod (volume_preserving_piFinSuccAbove (fun _ => Space) j))
 refine (B.mp (volume_preserving_piFinSuccAbove (fun _ => Space) i)).cg (fun x => ?_) ?_
 --> x : Fin (13 + 1) → Space  ⊢ (long)
 all_goals rw [Fin.prod_univ_succAbove _ i,Fin.prod_univ_succAbove _ j]
 · simp only [mul_assoc]; rfl
 --> ⊢ v * ((if i = i ∨ i = i.succAbove j then 1 else a i) * ((if i.succAbove j = i ∨ i.succAbove j = i.succAbove j then 1 else a (i.succAbove j)) * ∏ i_1, if i.succAbove (j.succAbove i_1) = i ∨ i.succAbove (j.succAbove i_1) = i.succAbove j then 1 else a (i.succAbove (j.succAbove i_1)))) = v * ∏ i_1, a (i.succAbove (j.succAbove i_1))
 · simp [Fin.succAbove_ne]
def NX (a : ℕ) : Space := WithLp.toLp 2 fun k => XX a k
abbrev X := Fin 14 → Space
abbrev Mol := molecule 14 7 nuclei
def ev (i : Fin 14) (k : Fin 3) : X := Pi.single i (EuclideanSpace.single k 1)
lemma DDe (a b) : DD a b=‖NX a-NX b‖^2 := by rw [nsq,DD,sum_range]; /-> ⊢ ∑ i, (XX a ↑i - XX b ↑i) ^ 2 = ∑ k, ((NX a).ofLp k - (NX b).ofLp k) ^ 2 -/ rfl
lemma tri {n} (f : Fin n → Fin n → ℝ) : ∑ i,∑ j,f i j=∑ i,f i i+∑ i,∑ j ∈ Iio i,(f i j+f j i) := …  -- left out, as it's much like another proof
lemma pot (x : X) : Mol.potential x=(∑ i,∑ j,1/‖x j-x i‖)/2-∑ a : Fin 7,ZZ a*∑ i,1/‖x i-NX a‖+enuc := by
 have e (a) : NX a= !₂[XX a 0,XX a 1,XX a 2] := by ext k; /-> k : Fin 3  ⊢ (NX a).ofLp k = !₂[XX a 0, XX a 1, XX a 2].ofLp k -/ fin_cases k <;> rfl
 have n : nuclei=[0,1,2,3,4,5,6].map fun a => (ZZ a,NX a) := by norm_num [nuclei,e,XX,ZZ]
 change coulomb _ _+_=_
 --> ⊢ coulomb nuclei x + nuclearRepulsion nuclei = …
 congr 1
 --> ⊢ coulomb nuclei x = (∑ i, ∑ j, 1 / ‖x j - x i‖) / 2 - ∑ a, ZZ ↑a * ∑ i, 1 / ‖x i - NX ↑a‖
 · rw [coulomb,sum_sub_distrib,tri]; congr 1
   --> ⊢ ∑ x_1, ∑ j < x_1, 1 / ‖x x_1 - x j‖ = (∑ i, 1 / ‖x i - x i‖ + ∑ i, ∑ j < i, (1 / ‖x j - x i‖ + 1 / ‖x i - x j‖)) / 2
   · simp only [sub_self,norm_zero,div_zero,sum_const_zero,zero_add,sum_div]
     --> ⊢ ∑ x_1, ∑ j < x_1, 1 / ‖x x_1 - x j‖ = ∑ x_1, ∑ i < x_1, (1 / ‖x i - x x_1‖ + 1 / ‖x x_1 - x i‖) / 2
     exact sum_congr rfl fun i _ => sum_congr rfl fun j _ => by rw [norm_sub_rev]; /-> i : Fin 14;  x✝¹ : i ∈ univ;  j : Fin 14;  x✝ : j ∈ Iio i  ⊢ 1 / ‖x j - x i‖ = (1 / ‖x j - x i‖ + 1 / ‖x j - x i‖) / 2 -/ ring
   --> ⊢ ∑ x_1, (List.map (fun n => n.1 / ‖x x_1 - n.2‖) nuclei).sum = ∑ a, ZZ ↑a * ∑ i, 1 / ‖x i - NX ↑a‖
   · simp only [mul_sum]; rw [sum_comm]; refine sum_congr rfl fun i _ => ?_
     --> i : Fin 14;  x✝ : i ∈ univ
     --> ⊢ (List.map (fun n => n.1 / ‖x i - n.2‖) nuclei).sum = ∑ x_1, ZZ ↑x_1 * (1 / ‖x i - NX ↑x_1‖)
     simp [n,Fin.sum_univ_succ,div_eq_mul_inv]
 --> ⊢ nuclearRepulsion nuclei = enuc
 · simp [n,nuclearRepulsion,enuc,sum_range_succ,DDe]; ring
lemma line {f : X → ℝ} {x v d} (h : DifferentiableAt ℝ f x) (k : HasDerivAt (fun t : ℝ => f (x+t • v)) d 0) : fderiv ℝ f x v=d := (h.hasFDerivAt.hasLineDerivAt v).unique k
lemma dn (x A : Space) (k) : HasDerivAt (fun t : ℝ => ‖x+t • EuclideanSpace.single k 1-A‖^2) (2*(x k-A k)) 0 := by
 refine ((((hasDerivAt_id' (0:ℝ)).smul_const (EuclideanSpace.single k (1:ℝ))).const_add x).sub_const A).norm_sq.congr_deriv ?_
 simp [EuclideanSpace.inner_single_right]
lemma kin (f : X → ℝ) (x) : kinetic Mol.mass f x=∑ i,∑ k,fderiv ℝ f x (ev i k)^2/2 := by simp [kinetic,molecule,ev]
def CE (a : ℕ) : Space := WithLp.toLp 2 fun k => ce a k
def bs (p : ℕ) := ga (al p) (CE p)
def lc (c : ℕ → ℝ) (x : Space) := ∑ p ∈ range 53,c p*bs p x
def orb (a : ℕ) := lc (CC a)
def db (k : Fin 3) (p : ℕ) (x : Space) := -2*al p*(x k-ce p k)*bs p x
def dor (k : Fin 3) (a : ℕ) (x : Space) := ∑ p ∈ range 53,CC a p*db k p x
lemma bil {α} [MeasureSpace α] (w : α → ℝ) (f : ℕ → α → ℝ) {v : ℕ → ℕ → ℝ} (c d : ℕ → ℝ) (h : ∀ p<53,∀ q<53,HI (fun x => w x*(f p x*f q x)) (v p q)) : HI (fun x => w x*((∑ p ∈ range 53,c p*f p x)*∑ p ∈ range 53,d p*f p x)) (∑ p ∈ range 53,∑ q ∈ range 53,c p*d q*v p q) := by
 refine (HI.sum _ fun p a => HI.sum _ fun q b => (h p (mem_range.1 a) q (mem_range.1 b)).mul (c p*d q)).cg (fun x => ?_) rfl
 --> x : α  ⊢ … = ∑ i ∈ range 53, ∑ i_1 ∈ range 53, c i * d i_1 * (w x * (f i x * f i_1 x))
 rw [sum_mul_sum]; simp only [mul_sum]; /-> ⊢ ∑ x_1 ∈ range 53, ∑ i ∈ range 53, w x * (c x_1 * f x_1 x * (d i * f i x)) = … -/ exact sum_congr rfl fun _ _ => sum_congr rfl fun _ _ => by ring
lemma mide (p q k) : mid (al p) (al q) (CE p) (CE q) k=cen p q k := by simp [mid,cen,CE]; ring
lemma SSe (p q) : SS p q=ga (al p*al q/(al p+al q)) (CE q) (CE p)*nr (al p+al q) := by rw [ga,nsq,SS,sum_range]; /-> ⊢ ov (al p) (al q) (∑ i, (ce p ↑i - ce q ↑i) ^ 2) = Real.exp (-(al p * al q / (al p + al q)) * ∑ k, ((CE p).ofLp k - (CE q).ofLp k) ^ 2) * nr (al p + al q) -/ rfl
lemma ap (F : Facts) {p q} (a : p<53) (b : q<53) : 0<al p+al q := add_pos (F.2.2.2.2.2.2.1.2 p a) (F.2.2.2.2.2.2.1.2 q b)
lemma bS (F : Facts) {p q} (a : p<53) (b : q<53) : HI (fun x => bs p x*bs q x) (SS p q) := (go (ap F a b) _ _).cg (fun _ => rfl) (SSe p q)
lemma lS (F : Facts) (c d) : HI (fun x => lc c x*lc d x) (∑ p ∈ range 53,∑ q ∈ range 53,c p*d q*SS p q) :=
 (bil (fun _ => 1) bs c d fun p a q b => (bS F a b).cg (fun _ => one_mul _) rfl).cg (fun _ => (one_mul _).symm) rfl
lemma oT (F : Facts) (a b k) : HI (fun x => dor k a x*dor k b x) (TO a b k) := by
 refine (bil (fun _ => 1) (db k) (v:=fun p q => TT p q k) (CC a) (CC b) fun p a q b => ?_).cg (fun _ => (one_mul _).symm) rfl
 --> p : ℕ;  a : p < 53;  q : ℕ;  b : q < 53  ⊢ HI (fun x => 1 * (db k p x * db k q x)) (TT p q ↑k)
 refine ((gm (ap F a b) (mid (al p) (al q) (CE p) (CE q)) (ce p k) (ce q k) k).mul (4*al p*al q*ga (al p*al q/(al p+al q)) (CE q) (CE p))).cg (fun x => ?_) ?_
 --> x : Space
 --> ⊢ 1 * (db k p x * db k q x) = 4 * al p * al q * ga (al p * al q / (al p + al q)) (CE q) (CE p) * ((x.ofLp k - ce p ↑k) * (x.ofLp k - ce q ↑k) * ga (al p + al q) (mid (al p) (al q) (CE p) (CE q)) x)
 · unfold db bs; /-> ⊢ 1 * (-2 * al p * (x.ofLp k - ce p ↑k) * ga (al p) (CE p) x * (-2 * al q * (x.ofLp k - ce q ↑k) * ga (al q) (CE q) x)) = … -/ linear_combination 4*al p*al q*(x k-ce p k)*(x k-ce q k)*gg (ap F a b) (CE p) (CE q) x
 --> ⊢ TT p q ↑k = 4 * al p * al q * ga (al p * al q / (al p + al q)) (CE q) (CE p) * ((1 / (2 * (al p + al q)) + ((mid (al p) (al q) (CE p) (CE q)).ofLp k - ce p ↑k) * ((mid (al p) (al q) (CE p) (CE q)).ofLp k - ce q ↑k)) * nr (al p + al q))
 · simp only [TT,SSe,mide]; /-> ⊢ 4 * al p * al q * (… * nr (al p + al q)) * (1 / (2 * (al p + al q)) + (cen p q ↑k - ce p ↑k) * (cen p q ↑k - ce q ↑k)) = 4 * al p * al q * ga (al p * al q / (al p + al q)) (CE q) (CE p) * ((1 / (2 * (al p + al q)) + (cen p q ↑k - ce p ↑k) * (cen p q ↑k - ce q ↑k)) * nr (al p + al q)) -/ ring
lemma oV (F : Facts) (a b n) : HI (fun x => 1/‖x-NX n‖*(orb a x*orb b x)) (VO a b n) := by
 refine bil _ bs _ _ fun p a q b => ((c1 (ap F a b) (mid (al p) (al q) (CE p) (CE q)) (NX n)).mul (ga (al p*al q/(al p+al q)) (CE q) (CE p))).cg (fun x => ?_) ?_
 --> p : ℕ;  a : p < 53;  q : ℕ;  b : q < 53;  x : Space
 --> ⊢ 1 / ‖x - NX n‖ * (bs p x * bs q x) = ga (al p * al q / (al p + al q)) (CE q) (CE p) * (1 / ‖x - NX n‖ * ga (al p + al q) (mid (al p) (al q) (CE p) (CE q)) x)
 · unfold bs; rw [gg (ap F a b)]; /-> ⊢ 1 / ‖x - NX n‖ * (… * …) = ga (al p * al q / (al p + al q)) (CE q) (CE p) * (1 / ‖x - NX n‖ * ga (al p + al q) (mid (al p) (al q) (CE p) (CE q)) x) -/ ring
 --> p : ℕ;  a : p < 53;  q : ℕ;  b : q < 53
 --> ⊢ VV p q n = ga (al p * al q / (al p + al q)) (CE q) (CE p) * (nr (al p + al q) * cb (al p + al q) (‖mid (al p) (al q) (CE p) (CE q) - NX n‖ ^ 2))
 · simp only [VV,SSe,nsq,mide,sum_range,NX]; /-> ⊢ … * nr (al p + al q) * cb (al p + al q) (∑ i, (cen p q ↑i - XX n ↑i) ^ 2) = ga (al p * al q / (al p + al q)) (CE q) (CE p) * (nr (al p + al q) * cb (al p + al q) (∑ x, (cen p q ↑x - XX n ↑x) ^ 2)) -/ ring
lemma oJ (F : Facts) (a b c d) : HI (fun x : Space × Space => 1/‖x.2-x.1‖*((orb a x.1*orb b x.1)*(orb c x.2*orb d x.2))) (JJ a b c d) := by
 unfold JJ
 --> ⊢ HI … (∑ p ∈ range 53, ∑ q ∈ range 53, CC a p * CC b q * ∑ r ∈ range 53, ∑ s ∈ range 53, CC c r * CC d s * eri p q r s)
 refine (bil (fun x : Space × Space => 1/‖x.2-x.1‖*(orb c x.2*orb d x.2)) (fun p x => bs p x.1) (CC a) (CC b) fun p hp q hq => ?_).cg (fun _ => by unfold orb lc; ring) rfl
 --> p : ℕ;  hp : p < 53;  q : ℕ;  hq : q < 53
 --> ⊢ HI (fun x => 1 / ‖x.2 - x.1‖ * (orb c x.2 * orb d x.2) * (bs p x.1 * bs q x.1)) (∑ r ∈ range 53, …)
 refine (bil (fun x : Space × Space => 1/‖x.2-x.1‖*(bs p x.1*bs q x.1)) (fun p x => bs p x.2) (CC c) (CC d) fun r hr s hs => ?_).cg (fun _ => by unfold orb lc; ring) rfl
 --> r : ℕ;  hr : r < 53;  s : ℕ;  hs : s < 53
 --> ⊢ HI (fun x => 1 / ‖x.2 - x.1‖ * (bs p x.1 * bs q x.1) * (bs r x.2 * bs s x.2)) (eri p q r s)
 refine ((c2 (ap F hp hq) (ap F hr hs) (mid (al p) (al q) (CE p) (CE q)) (mid (al r) (al s) (CE r) (CE s))).mul (ga (al p*al q/(al p+al q)) (CE q) (CE p)*ga (al r*al s/(al r+al s)) (CE s) (CE r))).cg (fun x => ?_) ?_
 --> x : Space × Space
 --> ⊢ … = ga (al p * al q / (al p + al q)) (CE q) (CE p) * ga (al r * al s / (al r + al s)) (CE s) (CE r) * (1 / ‖x.2 - x.1‖ * (ga (al p + al q) (mid (al p) (al q) (CE p) (CE q)) x.1 * ga (al r + al s) (mid (al r) (al s) (CE r) (CE s)) x.2))
 · unfold bs; rw [gg (ap F hp hq),gg (ap F hr hs)]; /-> ⊢ 1 / ‖x.2 - x.1‖ * (… * …) * (ga (al r * al s / (al r + al s)) (CE s) (CE r) * …) = ga (al p * al q / (al p + al q)) (CE q) (CE p) * ga (al r * al s / (al r + al s)) (CE s) (CE r) * (1 / ‖x.2 - x.1‖ * (ga (al p + al q) (mid (al p) (al q) (CE p) (CE q)) x.1 * ga (al r + al s) (mid (al r) (al s) (CE r) (CE s)) x.2)) -/ ring
 --> ⊢ eri p q r s = ga (al p * al q / (al p + al q)) (CE q) (CE p) * ga (al r * al s / (al r + al s)) (CE s) (CE r) * (nr (al p + al q) * nr (al r + al s) * cb ((al p + al q) * (al r + al s) / (al p + al q + (al r + al s))) (‖mid (al p) (al q) (CE p) (CE q) - mid (al r) (al s) (CE r) (CE s)‖ ^ 2))
 · simp only [eri,SSe,nsq,mide,sum_range]; /-> ⊢ … * nr (al p + al q) * (… * nr (al r + al s)) * cb … (∑ i, (cen p q ↑i - cen r s ↑i) ^ 2) = ga (al p * al q / (al p + al q)) (CE q) (CE p) * ga (al r * al s / (al r + al s)) (CE s) (CE r) * (nr (al p + al q) * nr (al r + al s) * cb ((al p + al q) * (al r + al s) / (al p + al q + (al r + al s))) (∑ x, (cen p q ↑x - cen r s ↑x) ^ 2)) -/ ring
lemma oS (F : Facts) {a b} (ha : a<7) (hb : b<7) : HI (fun x => orb a x*orb b x) (if a=b then 1 else 0) := by
 have np := F.2.2.2.2.2.2.1.1
 --> np : ∀ a < 7, 0 < nn a
 have cc (a) (h : a<7) (p q) : CC a p*CC a q=vv a p*vv a q/nn a := by rw [CC,CC,div_mul_div_comm,Real.mul_self_sqrt (np a h).le]
 have N (a) (h : a<7) : HI (fun x => orb a x*orb a x) 1 := (lS F _ _).cg (fun _ => rfl) (by simp only [cc a h,div_mul_eq_mul_div,← sum_div]; /-> ha : a✝ < 7;  h : a < 7  ⊢ 1 = (∑ i ∈ range 53, ∑ i_1 ∈ range 53, vv a i * vv a i_1 * SS i i_1) / nn a -/ exact (div_self (np a h).ne').symm)
 have P (a) (h : a<7) (p q) : proj a p q=∑ b ∈ range a,CC b p*CC b q := by
  induction a with
  --> ha : a < 7;  h : 0 < 7  ⊢ proj 0 p q = ∑ b ∈ range 0, CC b p * CC b q
  | zero => rw [proj]; simp
  --> ih : a < 7 → proj a p q = ∑ b ∈ range a, CC b p * CC b q;  h : a + 1 < 7
  --> ⊢ proj (a + 1) p q = ∑ b ∈ range (a + 1), CC b p * CC b q
  | succ a ih => rw [sum_range_succ,← ih (by omega),cc a (by omega),proj]; simp only [Nat.add_one_ne_zero,if_false,Nat.add_sub_cancel,nn,vv]
 let t := fun a b => ∑ s ∈ range 53,CC b s*sc a s
 have E (a) (h : a<7) (x) : orb a x=(lc (c0 a) x-∑ b ∈ range a,t a b*orb b x)/√(nn a) := by
  have v (p) : CC a p=(c0 a p-∑ b ∈ range a,t a b*CC b p)/√(nn a) := by
   rw [CC,vv]; simp only [P a h,t,sum_mul]; rw [sum_comm]; congr 2; /-> ⊢ ∑ y ∈ range a, ∑ x ∈ range 53, CC y p * CC y x * sc a x = ∑ x ∈ range a, ∑ i ∈ range 53, CC x i * sc a i * CC x p -/ exact sum_congr rfl fun _ _ => sum_congr rfl fun _ _ => by ring
  simp only [orb,lc,v,div_mul_eq_mul_div,← sum_div,sub_mul,sum_sub_distrib,sum_mul,mul_sum,mul_assoc]; /-> ⊢ (∑ x_1 ∈ range 53, c0 a x_1 * bs x_1 x - ∑ x_1 ∈ range 53, ∑ x_2 ∈ range a, t a x_2 * (CC x_2 x_1 * bs x_1 x)) / √(nn a) = (∑ p ∈ range 53, c0 a p * bs p x - ∑ b ∈ range a, ∑ i ∈ range 53, t a b * (CC b i * bs i x)) / √(nn a) -/ rw [sum_comm]
 have O (a) : a<7 → ∀ b<a,HI (fun x => orb a x*orb b x) 0 := by
  induction a using Nat.strong_induction_on with | _ a ih =>
  --> ih : ∀ m < a, m < 7 → ∀ b < m, HI (fun x => orb m x * orb b x) 0
  intro h b l
  --> hb : b✝ < 7;  h : a < 7;  l : b < a
  have A : HI (fun x => lc (c0 a) x*orb b x) (t a b) := (lS F (CC b) (c0 a)).cg (fun _ => mul_comm _ _) (by simp only [t,sc,mul_sum,mul_assoc])
  have B (c) (m : c ∈ range a) : HI (fun x => orb c x*orb b x) (if c=b then 1 else 0) := by
   have m := mem_range.1 m
   --> m : c < a
   rcases lt_trichotomy c b with e|e|e
   --> e : c < b
   · exact (ih b l (by omega) c e).cg (fun _ => mul_comm _ _) (if_neg e.ne)
   --> e : c = b
   · simpa [e] using N b (by omega)
   --> e : b < c
   · simpa [e.ne'] using ih c m (by omega) b e
  exact ((A.sub (HI.sum _ fun c m => (B c m).mul (t a c))).div √(nn a)).cg (fun x => by simp only [E a h,div_mul_eq_mul_div,sub_mul,sum_mul,mul_assoc]) (by simp [l])
 rcases lt_trichotomy a b with e|e|e
 --> e : a < b
 · exact (O b hb a e).cg (fun _ => mul_comm _ _) (if_neg e.ne)
 --> e : a = b
 · simpa [e] using N b hb
 --> e : b < a
 · simpa [e.ne'] using O a ha b e
abbrev Pm := Equiv.Perm (Fin 14)
@[irreducible] def HH : Finset Pm := (Set.toFinite {s : Pm | ∀ i,(s i).val/7=i.val/7}).toFinset
lemma mH {s : Pm} : s ∈ HH ↔ ∀ i,(s i).val/7=i.val/7 := by unfold HH; /-> ⊢ s ∈ HH._proof_1.toFinset ↔ ∀ (i : Fin 14), ↑(s i) / 7 = ↑i / 7 -/ exact Set.Finite.mem_toFinset _
def sg (s : Pm) : ℝ := (Equiv.Perm.sign s : ℤ)
lemma sg2 (s) : sg s*sg s=1 := by unfold sg; rcases Int.units_eq_one_or (Equiv.Perm.sign s) with h|h <;> simp [h]
lemma sgs (s) {i j} (h : i≠j) : sg (s*Equiv.swap i j)= -sg s := by simp [sg,h]
lemma swH {s} (h : s ∈ HH) (i j) : s*Equiv.swap i j ∈ HH ↔ i.val/7=j.val/7 := by
 simp only [mH,Equiv.Perm.mul_apply,mH.1 h]
 --> ⊢ (∀ (i_1 : Fin 14), ↑((Equiv.swap i j) i_1) / 7 = ↑i_1 / 7) ↔ ↑i / 7 = ↑j / 7
 exact ⟨fun k => by simpa using k j,fun e k => by grind⟩
def tm (s : Pm) (x : X) := ∏ i,orb ((s i).val%7) (x i)
def psi (x : X) := ∑ s ∈ HH,sg s*tm s x
lemma pau : Pauli 7 psi := by
 intro i j n e x
 --> i j : Fin 14;  n : i ≠ j;  e : ↑i < 7 ↔ ↑j < 7;  x : Fin 14 → Space
 --> ⊢ psi (x ∘ ⇑(Equiv.swap i j)) = -psi x
 have e : i.val/7=j.val/7 := by omega
 unfold psi; rw [← sum_neg_distrib]
 --> ⊢ ∑ s ∈ HH, sg s * tm s (x ∘ ⇑(Equiv.swap i j)) = ∑ x_1 ∈ HH, -(sg x_1 * tm x_1 x)
 refine sum_nbij' (·*Equiv.swap i j) (·*Equiv.swap i j) (fun s h => (swH h i j).2 e) (fun s h => (swH h i j).2 e) (by simp) (by simp) fun s _ => ?_
 --> s : Pm;  x✝ : s ∈ HH
 --> ⊢ sg s * tm s (x ∘ ⇑(Equiv.swap i j)) = -(sg (s * Equiv.swap i j) * tm (s * Equiv.swap i j) x)
 rw [sgs s n,neg_mul,neg_neg,tm,tm,← Equiv.prod_comp (Equiv.swap i j)]; /-> ⊢ sg s * ∏ i_1, orb (↑(s ((Equiv.swap i j) i_1)) % 7) ((x ∘ ⇑(Equiv.swap i j)) ((Equiv.swap i j) i_1)) = sg s * ∏ i_1, orb (↑((s * Equiv.swap i j) i_1) % 7) (x i_1) -/ simp
lemma ag {s t : Pm} {i j} (h : ∀ k,k≠i → k≠j → s k=t k) : t=s ∨ t=s*Equiv.swap i j := …  -- left out, as it's proved elsewhere
def de (s t : Pm) (k : Fin 14) : ℝ := if s k=t k then 1 else 0
lemma dS (F : Facts) {s t} (a : s ∈ HH) (b : t ∈ HH) (k) : HI (fun x => orb ((s k).val%7) x*orb ((t k).val%7) x) (de s t k) :=
 (oS F (by omega) (by omega)).cg (fun _ => rfl) (if_congr (by have := mH.1 a k; have := mH.1 b k; omega) rfl rfl)
lemma sqr (w : X → ℝ) (f : Pm → X → ℝ) {v : Pm → Pm → ℝ} (h : ∀ s ∈ HH,∀ t ∈ HH,HI (fun x => w x*(f s x*f t x)) (v s t)) : HI (fun x => w x*(∑ s ∈ HH,sg s*f s x)^2) (∑ s ∈ HH,∑ t ∈ HH,sg s*sg t*v s t) := by
 refine (HI.sum _ fun p a => HI.sum _ fun q b => (h p a q b).mul (sg p*sg q)).cg (fun x => ?_) rfl
 --> x : X
 --> ⊢ w x * (∑ s ∈ HH, sg s * f s x) ^ 2 = ∑ i ∈ HH, ∑ i_1 ∈ HH, sg i * sg i_1 * (w x * (f i x * f i_1 x))
 rw [sq,sum_mul_sum]; simp only [mul_sum]; /-> ⊢ ∑ x_1 ∈ HH, ∑ i ∈ HH, w x * (sg x_1 * f x_1 x * (sg i * f i x)) = … -/ exact sum_congr rfl fun _ _ => sum_congr rfl fun _ _ => by ring
lemma sl1 (F : Facts) (i : Fin 14) (w : Space → ℝ) (f : ℕ → Space → ℝ) (v : ℕ → ℕ → ℝ) (h : ∀ a<7,∀ b<7,HI (fun x => w x*(f a x*f b x)) (v a b)) : HI (fun x : X => w (x i)*(∑ s ∈ HH,sg s*(f ((s i).val%7) (x i)*∏ k ∈ univ.erase i,orb ((s k).val%7) (x k)))^2) (∑ s ∈ HH,v ((s i).val%7) ((s i).val%7)) := by
 refine (sqr _ _ (v:=fun s t => v ((s i).val%7) ((t i).val%7)*∏ k ∈ univ.erase i,de s t k) fun s a t b => ?_).cg (fun _ => rfl) (sum_congr rfl fun s a => ?_)
 --> s : Pm;  a : s ∈ HH;  t : Pm;  b : t ∈ HH
 --> ⊢ HI (fun x => w (x i) * (… * (f (↑(t i) % 7) (x i) * ∏ k ∈ univ.erase i, orb (↑(t k) % 7) (x k)))) (v (↑(s i) % 7) (↑(t i) % 7) * ∏ k ∈ univ.erase i, de s t k)
 · exact (one i (fun k _ => dS F a b k) (h ((s i).val%7) (by omega) ((t i).val%7) (by omega))).cg (fun x => by rw [prod_mul_distrib]; ring) rfl
 --> s : Pm;  a : s ∈ HH
 --> ⊢ v (↑(s i) % 7) (↑(s i) % 7) = ∑ t ∈ HH, sg s * sg t * (v (↑(s i) % 7) (↑(t i) % 7) * ∏ k ∈ univ.erase i, de s t k)
 · rw [sum_eq_single_of_mem s a]; /-> ⊢ v (↑(s i) % 7) (↑(s i) % 7) = sg s * sg s * (v (↑(s i) % 7) (↑(s i) % 7) * ∏ k ∈ univ.erase i, de s s k) -/ simp [sg2,de]
   --> ⊢ ∀ b ∈ HH, b ≠ s → sg s * sg b * (v (↑(s i) % 7) (↑(b i) % 7) * ∏ k ∈ univ.erase i, de s b k) = 0
   intro t _ n
   --> t : Pm;  a✝ : t ∈ HH;  n : t ≠ s
   --> ⊢ sg s * sg t * (v (↑(s i) % 7) (↑(t i) % 7) * ∏ k ∈ univ.erase i, de s t k) = 0
   obtain ⟨k,p,q⟩ : ∃ k,k≠i ∧ s k≠t k := by
    by_contra! c; have := ag (j:=i) fun k p _ => c k p; /-> c : ∀ (k : Fin 14), k ≠ i → s k = t k;  this : t = s ∨ t = s * Equiv.swap i i  ⊢ False -/ simp [← Equiv.Perm.one_def,n] at this
   rw [prod_eq_zero (i:=k) (by simpa) (by simp [de,q])]; /-> ⊢ sg s * sg t * (v (↑(s i) % 7) (↑(t i) % 7) * 0) = 0 -/ simp
lemma sl2 (F : Facts) (i j : Fin 14) : HI (fun x : X => 1/‖x j-x i‖*psi x^2) (∑ s ∈ HH,if (s i).val=(s j).val then 0 else J1 ((s i).val%7) ((s j).val%7)-if (s i).val/7=(s j).val/7 then J2 ((s i).val%7) ((s j).val%7) else 0) := by
 by_cases e : i=j
 --> e : i = j
 · simp [e,HI]
 --> e : ¬i = j
 refine (sqr (fun x => 1/‖x j-x i‖) tm fun s a t b => (two (Ne.symm e) (dS F a b) (oJ F _ _ _ _)).cg (fun x => by rw [prod_mul_distrib]; rfl) rfl).cg (fun _ => rfl) (sum_congr rfl fun s a => ?_)
 --> s : Pm;  a : s ∈ HH
 --> ⊢ (if ↑(s i) = ↑(s j) then 0 else …) = ∑ t ∈ HH, sg s * sg t * (JJ (↑(s i) % 7) (↑(t i) % 7) (↑(s j) % 7) (↑(t j) % 7) * ∏ k, if k = i ∨ k = j then 1 else de s t k)
 have n : s*Equiv.swap i j≠s := by simpa using e
 trans ∑ t ∈ HH,((if t=s then J1 ((s i).val%7) ((s j).val%7) else 0)-if t=s*Equiv.swap i j then J2 ((s i).val%7) ((s j).val%7) else 0)
 --> ⊢ … = ∑ t ∈ HH, ((if t = s then J1 (↑(s i) % 7) (↑(s j) % 7) else 0) - if t = s * Equiv.swap i j then J2 (↑(s i) % 7) (↑(s j) % 7) else 0)
 · simp [a,swH a,mH.1 a,Fin.val_inj,e]
 --> ⊢ ∑ t ∈ HH, ((if t = s then J1 (↑(s i) % 7) (↑(s j) % 7) else 0) - if t = s * Equiv.swap i j then J2 (↑(s i) % 7) (↑(s j) % 7) else 0) = …
 refine sum_congr rfl fun t _ => ?_
 --> t : Pm;  x✝ : t ∈ HH
 --> ⊢ ((if t = s then J1 (↑(s i) % 7) (↑(s j) % 7) else 0) - if t = s * Equiv.swap i j then J2 (↑(s i) % 7) (↑(s j) % 7) else 0) = sg s * sg t * (JJ (↑(s i) % 7) (↑(t i) % 7) (↑(s j) % 7) (↑(t j) % 7) * ∏ k, if k = i ∨ k = j then 1 else de s t k)
 by_cases p : t=s
 --> p : t = s
 · rw [p,if_neg n.symm]; /-> ⊢ (if s = s then J1 (↑(s i) % 7) (↑(s j) % 7) else 0) - 0 = sg s * sg s * (JJ (↑(s i) % 7) (↑(s i) % 7) (↑(s j) % 7) (↑(s j) % 7) * ∏ k, if k = i ∨ k = j then 1 else de s s k) -/ simp [sg2,de,J1]
 --> p : ¬t = s
 by_cases q : t=s*Equiv.swap i j
 --> q : t = s * Equiv.swap i j
 · rw [if_neg p,q,prod_eq_one (fun k _ => by simp only [de,Equiv.Perm.mul_apply]; grind)]; /-> ⊢ (0 - if s * Equiv.swap i j = s * Equiv.swap i j then J2 (↑(s i) % 7) (↑(s j) % 7) else 0) = sg s * sg (s * Equiv.swap i j) * (JJ (↑(s i) % 7) (↑((s * Equiv.swap i j) i) % 7) (↑(s j) % 7) (↑((s * Equiv.swap i j) j) % 7) * 1) -/ simp [sgs s e,sg2,J2]
 --> q : ¬t = s * Equiv.swap i j
 obtain ⟨k,b,c,d⟩ : ∃ k,k≠i ∧ k≠j ∧ s k≠t k := by by_contra! c; /-> c : ∀ (k : Fin 14), k ≠ i → k ≠ j → s k = t k  ⊢ False -/ exact (ag c).elim p q
 rw [prod_eq_zero (mem_univ k) (by simp [de,b,c,d])]; /-> ⊢ … = sg s * sg t * (… * 0) -/ simp [p,q]
lemma smo : ContDiff ℝ (⊤:ℕ∞) psi := by unfold psi tm orb lc bs ga; simp only [nsq]; /-> ⊢ ContDiff ℝ ↑⊤ fun x => ∑ x_1 ∈ HH, sg x_1 * ∏ x_2, ∑ x_3 ∈ range 53, CC (↑(x_1 x_2) % 7) x_3 * Real.exp (-al x_3 * ∑ x_4, ((x x_2).ofLp x_4 - (CE x_3).ofLp x_4) ^ 2) -/ fun_prop
lemma dpsi (x i k) : fderiv ℝ psi x (ev i k)=∑ s ∈ HH,sg s*(dor k ((s i).val%7) (x i)*∏ l ∈ univ.erase i,orb ((s l).val%7) (x l)) := by
 refine line (smo.differentiable (by simp) x) (HasDerivAt.fun_sum fun s _ => .const_mul _ ?_)
 --> s : Pm;  x✝ : s ∈ HH  ⊢ HasDerivAt (fun t => tm s (x + t • ev i k)) … 0
 have e (t : ℝ) : tm s (x+t • ev i k)=orb ((s i).val%7) (x i+t • EuclideanSpace.single k 1)*∏ l ∈ univ.erase i,orb ((s l).val%7) (x l) := by
  rw [tm,← mul_prod_erase univ _ (mem_univ i)]
  --> ⊢ orb (↑(s i) % 7) ((x + t • ev i k) i) * ∏ x_1 ∈ univ.erase i, orb (↑(s x_1) % 7) ((x + t • ev i k) x_1) = …
  exact congrArg₂ _ (by simp [ev]) (prod_congr rfl fun l h => by simp [ev,ne_of_mem_erase h])
 simp only [e]
 --> ⊢ HasDerivAt (fun t => orb (↑(s i) % 7) (x i + t • EuclideanSpace.single k 1) * …) (dor k (↑(s i) % 7) (x i) * ∏ l ∈ univ.erase i, orb (↑(s l) % 7) (x l)) 0
 apply HasDerivAt.mul_const
 --> ⊢ HasDerivAt (fun y => orb (↑(s i) % 7) (x i + y • EuclideanSpace.single k 1)) (dor k (↑(s i) % 7) (x i)) 0
 unfold orb lc dor
 --> ⊢ HasDerivAt (fun y => ∑ p ∈ range 53, CC (↑(s i) % 7) p * bs p …) (∑ p ∈ range 53, CC (↑(s i) % 7) p * db k p (x i)) 0
 refine (HasDerivAt.fun_sum fun p _ => .const_mul _ ?_)
 --> p : ℕ;  x✝ : p ∈ range 53
 --> ⊢ HasDerivAt (fun y => bs p (x i + y • EuclideanSpace.single k 1)) (db k p (x i)) 0
 exact ((dn (x i) (CE p) k).const_mul (-al p)).exp.congr_deriv (by simp [db,bs,ga,CE]; /-> ⊢ Real.exp (-(al p * ‖x i - WithLp.toLp 2 fun k => ce p ↑k‖ ^ 2)) * (al p * (2 * ((x i).ofLp k - ce p ↑k))) = 2 * al p * ((x i).ofLp k - ce p ↑k) * Real.exp (-(al p * ‖x i - WithLp.toLp 2 fun k => ce p ↑k‖ ^ 2)) -/ ring)
lemma av (f : Fin 14 → ℝ) : ∑ i,∑ s ∈ HH,f (s i)=HH.card*∑ i,f i := by rw [sum_comm]; /-> ⊢ ∑ y ∈ HH, ∑ x, f (y x) = ↑(#HH) * ∑ i, f i -/ simp [Equiv.sum_comp]
lemma tme (i : Fin 14) (s : Pm) (x : X) : orb ((s i).val%7) (x i)*∏ l ∈ univ.erase i,orb ((s l).val%7) (x l)=tm s x := by rw [tm,← mul_prod_erase univ _ (mem_univ i)]
lemma pN (F : Facts) : HI (fun x => psi x^2) HH.card :=
 (sl1 F 0 (fun _ => 1) orb _ fun a h b k => (oS F h k).mul 1).cg (fun x => by simp only [tme,psi,one_mul]) (by simp)
lemma pT (F : Facts) (i k) : HI (fun x => fderiv ℝ psi x (ev i k)^2) (∑ s ∈ HH,TO ((s i).val%7) ((s i).val%7) k) :=
 (sl1 F i (fun _ => 1) (dor k) _ fun a _ b _ => (oT F a b k).mul 1).cg (fun x => by simp only [dpsi,one_mul]) (by simp)
lemma pV (F : Facts) : HI (fun x => Mol.potential x*psi x^2) (HH.card*upp-∑ i,∑ k,(∫ x,fderiv ℝ psi x (ev i k)^2)/2) := by
 have A := HI.sum univ fun i _ => HI.sum univ fun j _ => sl2 F i j
 --> A : HI (fun x => ∑ i, ∑ i_1, 1 / ‖x i_1 - x i‖ * psi x ^ 2) (∑ i, ∑ i_1, ∑ s ∈ HH, if ↑(s i) = ↑(s i_1) then 0 else J1 (↑(s i) % 7) (↑(s i_1) % 7) - if ↑(s i) / 7 = ↑(s i_1) / 7 then J2 (↑(s i) % 7) (↑(s i_1) % 7) else 0)
 have B := HI.sum univ fun (n : Fin 7) _ => ((HI.sum univ fun i _ => sl1 F i _ orb _ fun a _ b _ => oV F a b n).cg (fun _ => rfl) (av fun i => VO (i.val%7) (i.val%7) n).symm).mul (ZZ n)
 --> B : HI (fun x => ∑ i, ZZ ↑i * ∑ i_1, 1 / ‖x i_1 - NX ↑i‖ * (∑ s ∈ HH, sg s * (orb (↑(s i_1) % 7) (x i_1) * ∏ k ∈ univ.erase i_1, orb (↑(s k) % 7) (x k))) ^ 2) (∑ i, ZZ ↑i * (↑(#HH) * ∑ i_1, VO (↑i_1 % 7) (↑i_1 % 7) ↑i))
 refine (((A.div 2).sub B).add ((pN F).mul enuc)).cg (fun x => ?_) ?_
 --> x : X
 --> ⊢ Mol.potential x * psi x ^ 2 = (∑ i, ∑ i_1, 1 / ‖x i_1 - x i‖ * psi x ^ 2) / 2 - ∑ i, ZZ ↑i * ∑ i_1, 1 / ‖x i_1 - NX ↑i‖ * (∑ s ∈ HH, sg s * (orb (↑(s i_1) % 7) (x i_1) * ∏ k ∈ univ.erase i_1, orb (↑(s k) % 7) (x k))) ^ 2 + enuc * psi x ^ 2
 · simp only [tme]; rw [← psi,pot]; simp only [← sum_mul,← mul_assoc]; /-> ⊢ ((∑ i, ∑ j, 1 / ‖x j - x i‖) / 2 - ∑ a, ZZ ↑a * ∑ i, 1 / ‖x i - NX ↑a‖ + enuc) * psi x ^ 2 = (∑ i, ∑ i_1, 1 / ‖x i_1 - x i‖) * psi x ^ 2 / 2 - (∑ i, ZZ ↑i * ∑ i_1, 1 / ‖x i_1 - NX ↑i‖) * psi x ^ 2 + enuc * psi x ^ 2 -/ ring
 --> ⊢ ↑(#HH) * upp - … = (∑ i, ∑ i_1, ∑ s ∈ HH, if ↑(s i) = ↑(s i_1) then 0 else J1 (↑(s i) % 7) (↑(s i_1) % 7) - if ↑(s i) / 7 = ↑(s i_1) / 7 then J2 (↑(s i) % 7) (↑(s i_1) % 7) else 0) / 2 - ∑ i, ZZ ↑i * (↑(#HH) * ∑ i_1, VO (↑i_1 % 7) (↑i_1 % 7) ↑i) + enuc * ↑(#HH)
 have a2 (f : Fin 14 → Fin 14 → ℝ) : ∑ i,∑ j,∑ s ∈ HH,f (s i) (s j)=HH.card*∑ i,∑ j,f i j := by
  rw [← av]; refine sum_congr rfl fun i _ => ?_; rw [sum_comm]; /-> i : Fin 14;  x✝ : i ∈ univ  ⊢ ∑ y ∈ HH, ∑ x, f (y i) (y x) = ∑ s ∈ HH, ∑ j, f (s i) j -/ simp only [Equiv.sum_comp]
 rw [a2 fun i j => if i.val=j.val then 0 else J1 (i.val%7) (j.val%7)-if i.val/7=j.val/7 then J2 (i.val%7) (j.val%7) else 0,sum_comm]
 --> ⊢ ↑(#HH) * upp - ∑ y, ∑ x, (∫ (x_1 : X), (fderiv ℝ psi x_1) (ev x y) ^ 2) / 2 = (↑(#HH) * ∑ i, ∑ j, if ↑i = ↑j then 0 else J1 (↑i % 7) (↑j % 7) - if ↑i / 7 = ↑j / 7 then J2 (↑i % 7) (↑j % 7) else 0) / 2 - … + enuc * ↑(#HH)
 simp only [fun i k => (pT F i k).2,← sum_div,fun k => av fun i => TO (i.val%7) (i.val%7) k,upp,sum_range,mul_left_comm (ZZ _),← mul_sum]; ring
open Filter Topology in
lemma upper (F : Facts) : (∃ f,Mol.IsState f) ∧ ∀ E,(∀ f,Mol.IsState f → E ≤ Mol.energy f) → E ≤ upp := by
 let b : ContDiffBump (0:Space) := ⟨1,2,one_pos,one_lt_two⟩
 obtain ⟨B,sB,cB,B0,Bs⟩ : ∃ B : X → ℝ,ContDiff ℝ (⊤:ℕ∞) B ∧ HasCompactSupport B ∧ B 0=1 ∧ ∀ (s : Pm) (x : X),B (x ∘ s)=B x := by
  refine ⟨fun x => ∏ i,b (x i),contDiff_prod fun i _ => b.contDiff.comp (by fun_prop),?_,?_,fun s x => Equiv.prod_comp s fun i => b (x i)⟩
  --> ⊢ HasCompactSupport fun x => ∏ i, ↑b (x i)
  · refine .intro (isCompact_univ_pi fun _ => b.hasCompactSupport) fun x h => ?_
    --> x : X;  h : x ∉ Set.univ.pi fun x => tsupport ↑b  ⊢ ∏ i, ↑b (x i) = 0
    obtain ⟨i,h⟩ := not_forall.1 (mt Set.mem_univ_pi.2 h)
    --> i : Fin 14;  h : x i ∉ tsupport ↑b
    exact prod_eq_zero (mem_univ i) (image_eq_zero_of_notMem_tsupport h)
  --> ⊢ (fun x => ∏ i, ↑b (x i)) 0 = 1
  · exact prod_eq_one fun _ _ => b.one_of_mem_closedBall (by simp [b])
 have dom {C g : X → ℝ} (c : Continuous C) (k : HasCompactSupport C) (i : Integrable g) : ∃ v : ℝ → ℝ,Continuous v ∧ v 0=C 0*(∫ x,g x) ∧ ∀ t : ℝ,HI (fun x => C (t • x)*g x) (v t) := by
  obtain ⟨M,h⟩ := k.exists_bound_of_continuous c
  --> M : ℝ;  h : ∀ (x : X), ‖C x‖ ≤ M
  have I (t : ℝ) : Integrable fun x => C (t • x)*g x := i.bdd_mul (Continuous.aestronglyMeasurable (by fun_prop)) (.of_forall fun _ => h _)
  exact ⟨_,continuous_of_dominated (fun t => (I t).1) (fun t => .of_forall fun x => by rw [norm_mul]; exact mul_le_mul_of_nonneg_right (h _) (norm_nonneg _)) (i.norm.const_mul M) (.of_forall fun x => by fun_prop),by simp [integral_const_mul],fun t => ⟨I t,rfl⟩⟩
 let f := fun (t : ℝ) (x : X) => B (t • x)*psi x
 have sf (t) : ContDiff ℝ (⊤:ℕ∞) (f t) := (sB.comp (by fun_prop)).mul smo
 have c := sB.continuous
 --> c : Continuous B
 obtain ⟨N,cN,N0,hN⟩ := dom (c.mul c) cB.mul_left (pN F).1
 --> N : ℝ → ℝ;  cN : Continuous N;  N0 : N 0 = (B * B) 0 * ∫ (x : X), psi x ^ 2
 --> hN : ∀ (t : ℝ), HI (fun x => (B * B) (t • x) * psi x ^ 2) (N t)
 obtain ⟨V,cV,V0,hV⟩ := dom (c.mul c) cB.mul_left (pV F).1
 --> V : ℝ → ℝ;  cV : Continuous V;  V0 : V 0 = (B * B) 0 * ∫ (x : X), Mol.potential x * psi x ^ 2
 --> hV : ∀ (t : ℝ), HI (fun x => (B * B) (t • x) * (Mol.potential x * psi x ^ 2)) (V t)
 simp only [Pi.mul_apply,B0,one_mul,(pN F).2,(pV F).2] at N0 V0
 --> N0 : N 0 = ↑(#HH);  V0 : V 0 = ↑(#HH) * upp - ∑ i, ∑ k, (∫ (x : X), (fderiv ℝ psi x) (ev i k) ^ 2) / 2
 have K (i k) : ∃ T : ℝ → ℝ,Continuous T ∧ T 0=(∫ x,fderiv ℝ psi x (ev i k)^2) ∧ ∀ t,HI (fun x => fderiv ℝ (f t) x (ev i k)^2) (T t) := by
  have d : Continuous fun x => fderiv ℝ B x (ev i k) := (sB.continuous_fderiv (by simp)).clm_apply continuous_const
  have e : Continuous fun x => fderiv ℝ psi x (ev i k) := (smo.continuous_fderiv (by simp)).clm_apply continuous_const
  obtain ⟨u,cu,u0,hu⟩ := dom (c.mul c) cB.mul_left (pT F i k).1
  --> u : ℝ → ℝ;  cu : Continuous u;  u0 : u 0 = (B * B) 0 * ∫ (x : X), (fderiv ℝ psi x) (ev i k) ^ 2
  --> hu : ∀ (t : ℝ), HI (fun x => (B * B) (t • x) * (fderiv ℝ psi x) (ev i k) ^ 2) (u t)
  obtain ⟨v,cv,_,hv⟩ := dom (d.mul c) cB.mul_left (((memLp_two_iff_integrable_sq e.aestronglyMeasurable).2 (pT F i k).1).integrable_mul ((memLp_two_iff_integrable_sq smo.continuous.aestronglyMeasurable).2 (pN F).1))
  --> v : ℝ → ℝ;  cv : Continuous v
  --> left✝ : v 0 = ((fun x => (fderiv ℝ B x) (ev i k)) * B) 0 * ∫ (x : X), ((fun x => (fderiv ℝ psi x) (ev i k)) * psi) x
  --> hv : ∀ (t : ℝ), HI (fun x => ((fun x => (fderiv ℝ B x) (ev i k)) * B) (t • x) * ((fun x => (fderiv ℝ psi x) (ev i k)) * psi) x) (v t)
  obtain ⟨w,cw,_,hw⟩ := dom (d.mul d) (cB.fderiv_apply ℝ _).mul_left (pN F).1
  --> w : ℝ → ℝ;  cw : Continuous w
  --> left✝ : w 0 = ((fun x => (fderiv ℝ B x) (ev i k)) * fun x => (fderiv ℝ B x) (ev i k)) 0 * ∫ (x : X), psi x ^ 2
  --> hw : ∀ (t : ℝ), HI (fun x => ((fun x => (fderiv ℝ B x) (ev i k)) * fun x => (fderiv ℝ B x) (ev i k)) (t • x) * psi x ^ 2) (w t)
  refine ⟨fun t => u t+2*t*v t+t^2*w t,by fun_prop,by simp [u0,B0],fun t => (((hu t).add ((hv t).mul _)).add ((hw t).mul _)).cg (fun x => ?_) rfl⟩
  --> t : ℝ;  x : X
  --> ⊢ (fderiv ℝ (f t) x) (ev i k) ^ 2 = (B * B) (t • x) * (fderiv ℝ psi x) (ev i k) ^ 2 + 2 * t * (((fun x => (fderiv ℝ B x) (ev i k)) * B) (t • x) * ((fun x => (fderiv ℝ psi x) (ev i k)) * psi) x) + t ^ 2 * (((fun x => (fderiv ℝ B x) (ev i k)) * fun x => (fderiv ℝ B x) (ev i k)) (t • x) * psi x ^ 2)
  have D : HasFDerivAt (f t) _ x := ((sB.differentiable (by simp) _).hasFDerivAt.comp x ((hasFDerivAt_id x).const_smul t)).mul (smo.differentiable (by simp) x).hasFDerivAt
  --> D : HasFDerivAt (f t) ((B ∘ (t • id)) x • fderiv ℝ psi x + psi x • fderiv ℝ B ((t • id) x) ∘SL (t • ContinuousLinearMap.id ℝ X)) x
  rw [D.fderiv]; simp; /-> ⊢ (B (t • x) * (fderiv ℝ psi x) (ev i k) + psi x * (t * (fderiv ℝ B (t • x)) (ev i k))) ^ 2 = B (t • x) * B (t • x) * (fderiv ℝ psi x) (ev i k) ^ 2 + 2 * t * ((fderiv ℝ B (t • x)) (ev i k) * B (t • x) * ((fderiv ℝ psi x) (ev i k) * psi x)) + t ^ 2 * ((fderiv ℝ B (t • x)) (ev i k) * (fderiv ℝ B (t • x)) (ev i k) * psi x ^ 2) -/ ring
 choose T cT T0 hT using K
 --> T : Fin 14 → Fin 3 → ℝ → ℝ;  cT : ∀ (i : Fin 14) (k : Fin 3), Continuous (T i k)
 --> T0 : ∀ (i : Fin 14) (k : Fin 3), T i k 0 = ∫ (x : X), (fderiv ℝ psi x) (ev i k) ^ 2
 --> hT : ∀ (i : Fin 14) (k : Fin 3) (t : ℝ), HI (fun x => (fderiv ℝ (f t) x) (ev i k) ^ 2) (T i k t)
 have p : 0<N 0 := by rw [N0]; /-> ⊢ 0 < ↑(#HH) -/ exact Nat.cast_pos.2 (card_pos.2 ⟨1,mH.2 fun _ => rfl⟩)
 have Q : ∀ᶠ t in 𝓝[≠] (0:ℝ),∃ g,Mol.IsState g ∧ Mol.energy g=(∑ i,∑ k,T i k t/2+V t)/N t := by
  filter_upwards [self_mem_nhdsWithin,nhdsWithin_le_nhds ((cN.tendsto 0).eventually_const_lt p)] with t n p
  --> t : ℝ;  n : t ∈ {0}ᶜ;  p : 0 < N t
  have p : 0<N t := p
  obtain ⟨z,q⟩ : ∃ z : ℝ,z^2=(N t)⁻¹ := ⟨_,Real.sq_sqrt (by positivity)⟩
  refine ⟨fun x => z*f t x,⟨contDiff_const.mul (sf t),(cB.comp_smul n).mul_right.mul_left,fun i j a b x => ?_,(((hN t).div (N t)).cg (fun x => ?_) (div_self p.ne').symm).2⟩,((((HI.sum univ fun i _ => HI.sum univ fun k _ => (hT i k t).div 2).add (hV t)).div (N t)).cg (fun x => ?_) rfl).2⟩
  --> i j : Fin 14;  a : i ≠ j;  b : ↑i < 7 ↔ ↑j < 7;  x : Fin 14 → Space
  --> ⊢ (fun x => z * f t x) (x ∘ ⇑(Equiv.swap i j)) = -(fun x => z * f t x) x
  · change z*(B ((t • x) ∘ Equiv.swap i j)*_)=_
    --> ⊢ z * (B ((t • x) ∘ ⇑(Equiv.swap i j)) * psi (x ∘ ⇑(Equiv.swap i j))) = -(fun x => z * f t x) x
    rw [Bs,pau i j a b]; /-> ⊢ z * (B (t • x) * -psi x) = -(fun x => z * f t x) x -/ simp [f]
  --> x : X  ⊢ (fun x => z * f t x) x ^ 2 = (B * B) (t • x) * psi x ^ 2 / N t
  · simp only [f,mul_pow,q,Pi.mul_apply]; /-> ⊢ (N t)⁻¹ * (B (t • x) ^ 2 * psi x ^ 2) = B (t • x) * B (t • x) * psi x ^ 2 / N t -/ ring
  --> x : X
  --> ⊢ kinetic Mol.mass (fun x => z * f t x) x + Mol.potential x * (fun x => z * f t x) x ^ 2 = (∑ i, ∑ i_1, (fderiv ℝ (f t) x) (ev i i_1) ^ 2 / 2 + (B * B) (t • x) * (Mol.potential x * psi x ^ 2)) / N t
  · rw [kin,fderiv_const_mul ((sf t).differentiable (by simp) x)]
    --> ⊢ ∑ i, ∑ k, (z • fderiv ℝ (f t) x) (ev i k) ^ 2 / 2 + … = …
    simp only [ContinuousLinearMap.smul_apply,smul_eq_mul,mul_pow,q,← sum_div,← mul_sum,Pi.mul_apply,f]; /-> ⊢ ((N t)⁻¹ * ∑ i, ∑ i_1, (fderiv ℝ (fun x => B (t • x) * psi x) x) (ev i i_1) ^ 2) / 2 + Mol.potential x * ((N t)⁻¹ * (B (t • x) ^ 2 * psi x ^ 2)) = ((∑ i, ∑ i_1, (fderiv ℝ (fun x => B (t • x) * psi x) x) (ev i i_1) ^ 2) / 2 + B (t • x) * B (t • x) * (Mol.potential x * psi x ^ 2)) / N t -/ ring
 refine ⟨by obtain ⟨_,g,h,_⟩ := Q.exists; exact ⟨g,h⟩,fun E h => ?_⟩
 --> E : ℝ;  h : ∀ (f : (Fin 14 → Space) → ℝ), Mol.IsState f → E ≤ Mol.energy f
 have C : ContinuousAt (fun t => (∑ i,∑ k,T i k t/2+V t)/N t) 0 := (Continuous.continuousAt (by fun_prop)).div cN.continuousAt p.ne'
 refine (ge_of_tendsto (C.tendsto.mono_left nhdsWithin_le_nhds) (Q.mono fun t ⟨g,a,b⟩ => (h g a).trans b.le)).trans ?_
 --> ⊢ (∑ i, ∑ k, T i k 0 / 2 + V 0) / N 0 ≤ upp
 rw [div_le_iff₀ p]; simp only [T0,V0,N0]; /-> ⊢ ∑ x, ∑ x_1, (∫ (x_2 : X), (fderiv ℝ psi x_2) (ev x x_1) ^ 2) / 2 + (↑(#HH) * upp - ∑ x, ∑ x_1, (∫ (x_2 : X), (fderiv ℝ psi x_2) (ev x x_1) ^ 2) / 2) ≤ upp * ↑(#HH) -/ linarith
lemma cell (g : ℕ → ℝ) (n : ℕ) {r} (h : g 0 ≤ r) : ∃ i<n+1,g i ≤ r ∧ (i<n → r ≤ g (i+1)) := by
 induction n with
 | zero => exact ⟨0,by simp,h,by simp⟩
 | succ n ih =>
  obtain ⟨i,a,b,c⟩ := ih
  by_cases e : g (n+1) ≤ r
  · exact ⟨n+1,by omega,e,by simp⟩
  · exact ⟨i,by omega,b,by grind⟩
lemma Zp (a) : 0<ZZ a := by unfold ZZ; split_ifs <;> norm_num
def slope' (a : ℕ) (r : ℝ) := fr a r^2*QQ a r/ZZ a
section
variable (F : Facts) (a : Fin 7) {r s : ℝ}
include F
lemma sig (h : 0 ≤ r) : 0 ≤ PP a r ∧ 0 ≤ QQ a r ∧ 0<fr a r := by
 have c (l) (m : l ∈ range 8) := F.2.1 a a.2 l (mem_range.1 m)
 --> c : ∀ l ∈ range 8, 0 ≤ pc (↑a) l
 have p : 0 ≤ PP a r := sum_nonneg fun l m => by have := c l m; /-> l : ℕ;  m : l ∈ range 8;  this : 0 ≤ pc (↑a) l  ⊢ 0 ≤ pc (↑a) l * r ^ l -/ positivity
 exact ⟨p,sum_nonneg fun l m => by have := c l m; positivity,div_pos (Zp a) (by positivity)⟩
lemma mon (h : 0 ≤ r) (k : r ≤ s) : PP a r ≤ PP a s ∧ QQ a r ≤ QQ a s ∧ fr a s ≤ fr a r := by
 have c (l) (m : l ∈ range 8) := F.2.1 a a.2 l (mem_range.1 m)
 --> c : ∀ l ∈ range 8, 0 ≤ pc (↑a) l
 have p : PP a r ≤ PP a s := sum_le_sum fun l m => by have := c l m; /-> l : ℕ;  m : l ∈ range 8;  this : 0 ≤ pc (↑a) l  ⊢ pc (↑a) l * r ^ l ≤ pc (↑a) l * s ^ l -/ gcongr
 refine ⟨p,sum_le_sum fun l m => by have := c l m; gcongr,?_⟩
 --> ⊢ fr (↑a) s ≤ fr (↑a) r
 have := (sig F a h).1; have := Zp a; have := h.trans k; unfold fr; /-> this✝¹ : 0 ≤ PP (↑a) r;  this✝ : 0 < ZZ ↑a;  this : 0 ≤ s  ⊢ ZZ ↑a / (1 + s * PP (↑a) s) ≤ ZZ ↑a / (1 + r * PP (↑a) r) -/ gcongr
lemma rp {i} (h : i<5001) (p : 0 < i) : 0<rr i := by
 cases i; omega; /-> h : n✝ + 1 < 5001;  p : 0 < n✝ + 1  ⊢ 0 < rr (n✝ + 1) -/ exact F.2.2.1.2.2 _ (by omega)
lemma rn {i} (h : i<5001) : 0 ≤ rr i := by
 cases i; exact F.2.2.1.1.ge; /-> h : n✝ + 1 < 5001  ⊢ 0 ≤ rr (n✝ + 1) -/ exact (rp F h (by omega)).le
lemma Um (h : r ≤ s) : 0 ≤ UU a r ∧ UU a s ≤ UU a r := by
 constructor
 --> ⊢ 0 ≤ UU (↑a) r
 · refine sum_nonneg fun k m => ?_
   --> k : ℕ;  m : k ∈ range nk  ⊢ 0 ≤ kc k * ∑ l ∈ range 16, km k (↑a) l * ov (kt k) (kb k l) r
   obtain ⟨t,c,b⟩ := F.1 k (mem_range.1 m)
   --> t : 0 < kt k;  c : 0 ≤ kc k;  b : ∀ l < 16, 0 < kb k l ∧ ∀ a < 7, 0 ≤ km k a l
   exact mul_nonneg c (sum_nonneg fun l m => mul_nonneg ((b l (mem_range.1 m)).2 a a.2) (by unfold ov; /-> l : ℕ;  m : l ∈ range 16  ⊢ 0 ≤ Real.exp (-(kt k * kb k l / (kt k + kb k l)) * r) * √(Real.pi / (kt k + kb k l)) ^ 3 -/ positivity))
 --> ⊢ UU (↑a) s ≤ UU (↑a) r
 · refine sum_le_sum fun k m => ?_
   --> k : ℕ;  m : k ∈ range nk
   --> ⊢ kc k * ∑ l ∈ range 16, km k (↑a) l * ov (kt k) (kb k l) s ≤ kc k * ∑ l ∈ range 16, km k (↑a) l * ov (kt k) (kb k l) r
   obtain ⟨t,c,b⟩ := F.1 k (mem_range.1 m)
   --> t : 0 < kt k;  c : 0 ≤ kc k;  b : ∀ l < 16, 0 < kb k l ∧ ∀ a < 7, 0 ≤ km k a l
   refine mul_le_mul_of_nonneg_left (sum_le_sum fun l m => ?_) c
   --> l : ℕ;  m : l ∈ range 16  ⊢ km k (↑a) l * ov (kt k) (kb k l) s ≤ km k (↑a) l * ov (kt k) (kb k l) r
   obtain ⟨b,m⟩ := b l (mem_range.1 m); have := m a a.2
   --> b : 0 < kb k l;  m : ∀ a < 7, 0 ≤ km k a l;  this : 0 ≤ km k (↑a) l
   simp only [ov,neg_mul]; /-> ⊢ km k (↑a) l * (Real.exp (-(kt k * kb k l / (kt k + kb k l) * s)) * √(Real.pi / (kt k + kb k l)) ^ 3) ≤ km k (↑a) l * (Real.exp (-(kt k * kb k l / (kt k + kb k l) * r)) * √(Real.pi / (kt k + kb k l)) ^ 3) -/ gcongr
def In (r : ℝ) (i : ℕ) := i<5001 ∧ rr i ≤ r ∧ (i<5000 → r ≤ rr (i+1))
lemma rad {i} (h : 0<r) (I : In r i) : mu a+fr a r^2/2+∑ b : Fin 7,uu a b i ≤ UU a (r^2)+(2*fr a r/r-slope' a r)/2-ZZ a/r := by
 obtain ⟨l,lo,hi⟩ := I
 --> l : i < 5001;  lo : rr i ≤ r;  hi : i < 5000 → r ≤ rr (i + 1)
 have H := (F.2.2.2.2.2.1 a a.2 i l).2
 --> H : mu ↑a + ft (↑a) i ^ 2 / 2 + ∑ b ∈ range 7, uu (↑a) b i ≤ if i < 5000 then UU (↑a) (rr (i + 1) ^ 2) - loss (↑a) (rr i) (rr (i + 1)) else -(5 * ZZ ↑a / rr i)
 rw [sum_range,ft] at H
 --> H : mu ↑a + fr (↑a) (rr i) ^ 2 / 2 + ∑ i_1, uu (↑a) (↑i_1) i ≤ …
 obtain ⟨p,q,f⟩ := sig F a h.le
 --> p : 0 ≤ PP (↑a) r;  q : 0 ≤ QQ (↑a) r;  f : 0 < fr (↑a) r
 have z := Zp a
 --> z : 0 < ZZ ↑a
 have m := (mon F a (rn F l) lo).2.2
 --> m : fr (↑a) r ≤ fr (↑a) (rr i)
 have m2 : fr a r^2 ≤ fr a (rr i)^2 := by gcongr
 have e : fr a r*(1+r*PP a r)=ZZ a := by unfold fr; /-> ⊢ ZZ ↑a / (1 + r * PP (↑a) r) * (1 + r * PP (↑a) r) = ZZ ↑a -/ field_simp
 have e2 : 2*fr a r/r=2*(ZZ a/r)-2*(fr a r*PP a r) := by rw [← e]; field_simp; /-> ⊢ 1 = 1 + r * PP (↑a) r - r * PP (↑a) r -/ ring
 split_ifs at H with c
 --> c : i < 5000
 --> H : mu ↑a + fr (↑a) (rr i) ^ 2 / 2 + ∑ i_1, uu (↑a) (↑i_1) i ≤ UU (↑a) (rr (i + 1) ^ 2) - loss (↑a) (rr i) (rr (i + 1))
 · have hi := hi c
   --> hi : r ≤ rr (i + 1)
   obtain ⟨u,v,_⟩ := mon F a h.le hi
   --> u : PP (↑a) r ≤ PP (↑a) (rr (i + 1));  v : QQ (↑a) r ≤ QQ (↑a) (rr (i + 1))
   --> right✝ : fr (↑a) (rr (i + 1)) ≤ fr (↑a) r
   have := f.trans_le m
   --> this : 0 < fr (↑a) (rr i)
   have L : loss a r r ≤ loss a (rr i) (rr (i+1)) := by unfold loss; /-> ⊢ fr (↑a) r * PP (↑a) r + fr (↑a) r ^ 2 * QQ (↑a) r / ZZ ↑a / 2 ≤ fr (↑a) (rr i) * PP (↑a) (rr (i + 1)) + fr (↑a) (rr i) ^ 2 * QQ (↑a) (rr (i + 1)) / ZZ ↑a / 2 -/ gcongr
   rw [loss] at L; unfold slope'
   --> L : fr (↑a) r * PP (↑a) r + fr (↑a) r ^ 2 * QQ (↑a) r / ZZ ↑a / 2 ≤ loss (↑a) (rr i) (rr (i + 1))
   --> ⊢ … ≤ UU (↑a) (r ^ 2) + (2 * fr (↑a) r / r - fr (↑a) r ^ 2 * QQ (↑a) r / ZZ ↑a) / 2 - ZZ ↑a / r
   linarith [(Um F a (pow_le_pow_left₀ h.le hi 2)).2]
 --> c : ¬i < 5000;  H : mu ↑a + fr (↑a) (rr i) ^ 2 / 2 + ∑ i_1, uu (↑a) (↑i_1) i ≤ -(5 * ZZ ↑a / rr i)
 · have Q : QQ a r ≤ 8*PP a r := by
    rw [PP,mul_sum]; refine sum_le_sum fun l m => ?_
    --> l : ℕ;  m : l ∈ range 8  ⊢ (↑l + 1) * (pc (↑a) l * r ^ l) ≤ 8 * (pc (↑a) l * r ^ l)
    have m := mem_range.1 m; have := F.2.1 a a.2 l m
    --> m : l < 8;  this : 0 ≤ pc (↑a) l
    exact mul_le_mul_of_nonneg_right (by exact_mod_cast m) (by positivity)
   have S : slope' a r ≤ 8*(ZZ a/r) := by
    have A : fr a r ≤ ZZ a := by nlinarith [mul_nonneg f.le (mul_nonneg h.le p)]
    have B : fr a r*r*QQ a r ≤ 8*ZZ a := by nlinarith [mul_le_mul_of_nonneg_left Q (mul_pos f h).le]
    have := mul_le_mul A B (by positivity) z.le
    --> this : fr (↑a) r * (fr (↑a) r * r * QQ (↑a) r) ≤ ZZ ↑a * (8 * ZZ ↑a)
    unfold slope'; field_simp; /-> ⊢ fr (↑a) r ^ 2 * QQ (↑a) r * r ≤ ZZ ↑a ^ 2 * 8 -/ linarith
   have := rp F l (by omega)
   --> this : 0 < rr i
   have : ZZ a/r ≤ ZZ a/rr i := by gcongr
   have : 0 ≤ 2*fr a r/r := by positivity
   rw [mul_div_assoc] at H
   --> H : mu ↑a + fr (↑a) (rr i) ^ 2 / 2 + ∑ i_1, uu (↑a) (↑i_1) i ≤ -(5 * (ZZ ↑a / rr i))
   linarith [(Um F a (le_refl (r^2))).1]
lemma cro (b : Fin 7) (ba : b<a) {i j d} (h : 0<r) (k : 0<s) (I : In r i) (J : In s j) (e : r^2+s^2-DD a b=2*d) (cs : |d| ≤ r*s) : fr a r*fr b s*(d/(r*s)) ≤ uu a b i+uu b a j := by
 obtain ⟨l,lo,hi⟩ := I; obtain ⟨m,lp,hj⟩ := J
 --> l : i < 5001;  lo : rr i ≤ r;  hi : i < 5000 → r ≤ rr (i + 1);  m : j < 5001;  lp : rr j ≤ s
 --> hj : j < 5000 → s ≤ rr (j + 1)
 have D : dd a b^2=DD a b := Real.sq_sqrt (by rw [DDe]; /-> ⊢ 0 ≤ ‖NX ↑a - NX ↑b‖ ^ 2 -/ positivity)
 have D0 : 0 ≤ dd a b := Real.sqrt_nonneg _
 obtain ⟨c1,c2⟩ := abs_le.1 cs
 --> c1 : -(r * s) ≤ d;  c2 : d ≤ r * s
 have t1 := abs_le_of_sq_le_sq' (a:=dd a b) (b:=r+s) (by linarith) (by positivity)
 --> t1 : -(r + s) ≤ dd ↑a ↑b ∧ dd ↑a ↑b ≤ r + s
 have t2 := abs_le_of_sq_le_sq' (a:=r-s) (by linarith) D0
 --> t2 : -dd ↑a ↑b ≤ r - s ∧ r - s ≤ dd ↑a ↑b
 rcases F.2.2.2.2.1 i l j m a a.2 b ba with ⟨x,y,z⟩|⟨x,z⟩|⟨y,z⟩|H
 --> x : i < 5000;  y : j < 5000;  z : rr (i + 1) + rr (j + 1) < dd ↑a ↑b
 · linarith [hi x,hj y,t1.2]
 --> x : i < 5000;  z : rr (i + 1) + dd ↑a ↑b < rr j
 · linarith [hi x,t2.1]
 --> y : j < 5000;  z : rr (j + 1) + dd ↑a ↑b < rr i
 · linarith [hj y,t2.2]
 --> H : cu (↑a) (↑b) i j ≤ uu (↑a) (↑b) i + uu (↑b) (↑a) j
 refine le_trans ?_ H
 --> ⊢ fr (↑a) r * fr (↑b) s * (d / (r * s)) ≤ cu (↑a) (↑b) i j
 have f := (sig F a h.le).2.2; have g := (sig F b k.le).2.2
 --> f : 0 < fr (↑a) r;  g : 0 < fr (↑b) s
 have U {c} (p : 0 ≤ c) (q : d/(r*s) ≤ c) : fr a r*fr b s*(d/(r*s)) ≤ ft a i*ft b j*c :=
  (mul_le_mul_of_nonneg_left q (by positivity)).trans (mul_le_mul_of_nonneg_right (mul_le_mul (mon F a (rn F l) lo).2.2 (mon F b (rn F m) lp).2.2 g.le (sig F a (rn F l)).2.2.le) p)
 have o : d/(r*s) ≤ 1 := (div_le_one (by positivity)).2 c2
 by_cases x : i<5000; swap
 --> x : ¬i < 5000
 · simpa [cu,x] using U zero_le_one o
 --> x : i < 5000
 by_cases y : j<5000; swap
 --> y : ¬j < 5000
 · simpa [cu,y] using U zero_le_one o
 --> y : j < 5000
 have hi := hi x; have hj := hj y; have h' := h.trans_le hi; have k' := k.trans_le hj
 --> hi : r ≤ rr (i + 1);  hj : s ≤ rr (j + 1);  h' : 0 < rr (i + 1);  k' : 0 < rr (j + 1)
 have N : 2*d ≤ rr (i+1)^2+rr (j+1)^2-DD a b := by rw [← e]; /-> ⊢ r ^ 2 + s ^ 2 - DD ↑a ↑b ≤ rr (i + 1) ^ 2 + rr (j + 1) ^ 2 - DD ↑a ↑b -/ gcongr
 simp only [cu,x,y,if_true,true_and,and_true]
 --> ⊢ … ≤ if rr (i + 1) ^ 2 + rr (j + 1) ^ 2 - DD ↑a ↑b ≤ 0 then ft (↑a) (i + 1) * ft (↑b) (j + 1) * ((rr (i + 1) ^ 2 + rr (j + 1) ^ 2 - DD ↑a ↑b) / (2 * rr (i + 1) * rr (j + 1))) else ft (↑a) i * ft (↑b) j * if 0 < i ∧ 0 < j then min 1 ((rr (i + 1) ^ 2 + rr (j + 1) ^ 2 - DD ↑a ↑b) / (2 * rr i * rr j)) else 1
 generalize rr (i+1)^2+rr (j+1)^2-DD a b=n at N ⊢
 --> n : ℝ;  N : 2 * d ≤ n
 --> ⊢ … ≤ if n ≤ 0 then ft (↑a) (i + 1) * ft (↑b) (j + 1) * (n / (2 * rr (i + 1) * rr (j + 1))) else ft (↑a) i * ft (↑b) j * if 0 < i ∧ 0 < j then min 1 (n / (2 * rr i * rr j)) else 1
 have W : d/(r*s) ≤ n/(2*r*s) := by field_simp; /-> ⊢ d * 2 ≤ n -/ linarith
 split_ifs with p q
 --> p : n ≤ 0
 --> ⊢ fr (↑a) r * fr (↑b) s * (d / (r * s)) ≤ ft (↑a) (i + 1) * ft (↑b) (j + 1) * (n / (2 * rr (i + 1) * rr (j + 1)))
 · have p' : 0 ≤  -n := by linarith
   have A : -n/(2*rr (i+1)*rr (j+1)) ≤  -n/(2*r*s) := by gcongr
   simp only [neg_div,neg_le_neg_iff] at A
   --> A : n / (2 * r * s) ≤ n / (2 * rr (i + 1) * rr (j + 1))
   exact (mul_le_mul_of_nonneg_left (W.trans A) (by positivity)).trans (mul_le_mul_of_nonpos_right (mul_le_mul (mon F a h.le hi).2.2 (mon F b k.le hj).2.2 (sig F b k'.le).2.2.le f.le) (div_nonpos_of_nonpos_of_nonneg p (by positivity)))
 --> p : ¬n ≤ 0;  q : 0 < i ∧ 0 < j
 --> ⊢ fr (↑a) r * fr (↑b) s * (d / (r * s)) ≤ ft (↑a) i * ft (↑b) j * min 1 (n / (2 * rr i * rr j))
 · have := rp F l q.1; have := rp F m q.2; have := not_le.1 p
   --> this✝¹ : 0 < rr i;  this✝ : 0 < rr j;  this : 0 < n
   exact U (by positivity) (le_min o (W.trans (by gcongr)))
 --> p : ¬n ≤ 0;  q : ¬(0 < i ∧ 0 < j)
 --> ⊢ fr (↑a) r * fr (↑b) s * (d / (r * s)) ≤ ft (↑a) i * ft (↑b) j * 1
 · exact U zero_le_one o
lemma wle (h : 0<r) : ww (r^2)-0.000001 ≤ 1/r := by
 obtain ⟨i,l,lo,hi⟩ := cell (fun i => |sr i|) 100000 (r:=r) (by simp [F.2.2.1.2.1,h.le])
 --> i : ℕ;  l : i < 100000 + 1;  lo : |sr i| ≤ r;  hi : i < 100000 → r ≤ |sr (i + 1)|
 have H := F.2.2.2.1 i l
 --> H : ww (sr i ^ 2) - 1e-6 ≤ if i < 100000 then 1 / sr (i + 1) else 0
 have q : sr i^2 ≤ r^2 := by rw [← sq_abs]; /-> ⊢ |sr i| ^ 2 ≤ r ^ 2 -/ gcongr
 have m : ww (r^2) ≤ ww (sr i^2) := sum_le_sum fun k m => by
  --> k : ℕ;  m : k ∈ range nk  ⊢ kc k * ov (kt k) (kt k) (r ^ 2) ≤ kc k * ov (kt k) (kt k) (sr i ^ 2)
  obtain ⟨t,c,_⟩ := F.1 k (mem_range.1 m)
  --> t : 0 < kt k;  c : 0 ≤ kc k;  right✝ : ∀ l < 16, 0 < kb k l ∧ ∀ a < 7, 0 ≤ km k a l
  generalize sr i^2=u at q ⊢
  --> u : ℝ;  q : u ≤ r ^ 2  ⊢ kc k * ov (kt k) (kt k) (r ^ 2) ≤ kc k * ov (kt k) (kt k) u
  simp only [ov,neg_mul]; /-> ⊢ kc k * (Real.exp (-(kt k * kt k / (kt k + kt k) * r ^ 2)) * √(Real.pi / (kt k + kt k)) ^ 3) ≤ kc k * (Real.exp (-(kt k * kt k / (kt k + kt k) * u)) * √(Real.pi / (kt k + kt k)) ^ 3) -/ gcongr
 split_ifs at H with c
 --> c : i < 100000;  H : ww (sr i ^ 2) - 1e-6 ≤ 1 / sr (i + 1)
 · have := one_div_le_one_div_of_le h (hi c)
   --> this : 1 / |sr (i + 1)| ≤ 1 / r
   have e := le_abs_self (1/sr (i+1)); rw [abs_div,abs_one] at e; /-> e : 1 / sr (i + 1) ≤ 1 / |sr (i + 1)| -/ linarith
 --> c : ¬i < 100000;  H : ww (sr i ^ 2) - 1e-6 ≤ 0
 · linarith [one_div_pos.2 h]
lemma ons (x : X) (n : ∀ i j,i≠j → x i≠x j) : ∑ i,∑ a : Fin 7,UU a (‖x i-NX a‖^2)-self0/2-7*ww 0-0.000091 ≤ (∑ i,∑ j,1/‖x j-x i‖)/2 := by
 have A : 2*∑ i,∑ a ∈ range 7,UU a (‖x i-NX a‖^2) ≤ ∑ i,∑ j,ww (‖x j-x i‖^2)+self0 := by
  simp only [UU,ww,self0,DDe,sum_comm (t:=range nk)]
  --> ⊢ 2 * ∑ y ∈ range nk, ∑ x_1, ∑ x_2 ∈ range 7, kc y * ∑ l ∈ range 16, km y x_2 l * ov (kt y) (kb y l) (‖x x_1 - NX x_2‖ ^ 2) ≤ ∑ y ∈ range nk, ∑ x_1, ∑ x_2, kc y * ov (kt y) (kt y) (‖x x_2 - x x_1‖ ^ 2) + ∑ x ∈ range nk, kc x * ∑ x_1 ∈ range 7, ∑ x_2 ∈ range 16, ∑ x_3 ∈ range 7, ∑ x_4 ∈ range 16, km x x_1 x_2 * km x x_3 x_4 * ov (kb x x_2) (kb x x_4) (‖NX x_1 - NX x_3‖ ^ 2)
  rw [mul_sum,← sum_add_distrib]; refine sum_le_sum fun k m => ?_
  --> k : ℕ;  m : k ∈ range nk
  --> ⊢ 2 * ∑ x_1, ∑ x_2 ∈ range 7, kc k * ∑ l ∈ range 16, km k x_2 l * ov (kt k) (kb k l) (‖x x_1 - NX x_2‖ ^ 2) ≤ ∑ x_1, ∑ x_2, kc k * ov (kt k) (kt k) (‖x x_2 - x x_1‖ ^ 2) + kc k * ∑ x ∈ range 7, ∑ x_1 ∈ range 16, ∑ x_2 ∈ range 7, ∑ x_3 ∈ range 16, km k x x_1 * km k x_2 x_3 * ov (kb k x_1) (kb k x_3) (‖NX x - NX x_2‖ ^ 2)
  obtain ⟨t,c,b⟩ := F.1 k (mem_range.1 m)
  --> t : 0 < kt k;  c : 0 ≤ kc k;  b : ∀ l < 16, 0 < kb k l ∧ ∀ a < 7, 0 ≤ km k a l
  have b (l) (m : l ∈ range 16) := (b l (mem_range.1 m)).1
  --> b : ∀ l ∈ range 16, 0 < kb k l
  let u := fun z => ∑ i,ga (kt k) (x i) z
  let v := fun z => ∑ a ∈ range 7,∑ l ∈ range 16,km k a l*ga (kb k l) (NX a) z
  have P := (HI.sum univ fun i _ => HI.sum univ fun j _ => go (add_pos t t) (x j) (x i)).cg (g:=fun z => u z*u z) (fun z => by simp only [← sum_mul,← mul_sum,u]) rfl
  --> P : HI (fun z => u z * u z) (∑ i, ∑ i_1, ov (kt k) (kt k) (‖x i_1 - x i‖ ^ 2))
  have Q := (HI.sum univ fun i _ => HI.sum (range 7) fun a _ => HI.sum _ fun l m => (go (add_pos t (b l m)) (x i) (NX a)).mul (km k a l)).cg (g:=fun z => u z*v z) (fun z => by simp only [mul_left_comm (km _ _ _),← sum_mul,← mul_sum,u,v]) rfl
  --> Q : HI (fun z => u z * v z) (∑ i, ∑ i_1 ∈ range 7, ∑ i_2 ∈ range 16, km k i_1 i_2 * ov (kt k) (kb k i_2) (‖x i - NX i_1‖ ^ 2))
  have R := (HI.sum (range 7) fun a _ => HI.sum _ fun l m => HI.sum (range 7) fun a' _ => HI.sum _ fun l' m' => (go (add_pos (b l m) (b l' m')) (NX a) (NX a')).mul (km k a l*km k a' l')).cg (g:=fun z => v z*v z) (fun z => by simp only [mul_mul_mul_comm (km _ _ _) (km _ _ _),← sum_mul,← mul_sum,v]) rfl
  --> R : HI (fun z => v z * v z) (∑ i ∈ range 7, ∑ i_1 ∈ range 16, ∑ i_2 ∈ range 7, ∑ i_3 ∈ range 16, km k i i_1 * km k i_2 i_3 * ov (kb k i_1) (kb k i_3) (‖NX i - NX i_2‖ ^ 2))
  have := mul_le_mul_of_nonneg_left ((Q.mul 2).le (P.add R) fun z => by nlinarith only [sq_nonneg (u z-v z)]) c
  --> this : kc k * (2 * ∑ i, ∑ i_1 ∈ range 7, ∑ i_2 ∈ range 16, km k i_1 i_2 * ov (kt k) (kb k i_2) (‖x i - NX i_1‖ ^ 2)) ≤ kc k * (∑ i, ∑ i_1, ov (kt k) (kt k) (‖x i_1 - x i‖ ^ 2) + ∑ i ∈ range 7, ∑ i_1 ∈ range 16, ∑ i_2 ∈ range 7, ∑ i_3 ∈ range 16, km k i i_1 * km k i_2 i_3 * ov (kb k i_1) (kb k i_3) (‖NX i - NX i_2‖ ^ 2))
  simp only [← mul_sum]; /-> ⊢ 2 * (kc k * ∑ i, ∑ i_1 ∈ range 7, ∑ l ∈ range 16, km k i_1 l * ov (kt k) (kb k l) (‖x i - NX i_1‖ ^ 2)) ≤ kc k * ∑ i, ∑ i_1, ov (kt k) (kt k) (‖x i_1 - x i‖ ^ 2) + … -/ linarith only [this]
 have B (i j) : ww (‖x j-x i‖^2)-0.000001 ≤ 1/‖x j-x i‖+if j=i then ww 0-0.000001 else 0 := by
  split_ifs with e
  --> e : j = i  ⊢ ww (‖x j - x i‖ ^ 2) - 1e-6 ≤ 1 / ‖x j - x i‖ + (ww 0 - 1e-6)
  · simp [e]
  --> e : ¬j = i  ⊢ ww (‖x j - x i‖ ^ 2) - 1e-6 ≤ 1 / ‖x j - x i‖ + 0
  · rw [add_zero]; /-> ⊢ ww (‖x j - x i‖ ^ 2) - 1e-6 ≤ 1 / ‖x j - x i‖ -/ exact wle F (norm_pos_iff.2 (sub_ne_zero.2 (n j i e)))
 have C := sum_le_sum (s:=univ) fun i _ => sum_le_sum (s:=univ) fun j _ => B i j
 --> C : ∑ i, ∑ i_1, (ww (‖x i_1 - x i‖ ^ 2) - 1e-6) ≤ ∑ i, ∑ i_1, (1 / ‖x i_1 - x i‖ + if i_1 = i then ww 0 - 1e-6 else 0)
 simp only [sum_add_distrib,sum_sub_distrib,sum_ite_eq',mem_univ,if_true,Fin.sum_const,nsmul_eq_mul,sum_range,Nat.cast_ofNat] at A C
 --> A : 2 * ∑ x_1, ∑ i, UU (↑i) (‖x x_1 - NX ↑i‖ ^ 2) ≤ ∑ i, ∑ j, ww (‖x j - x i‖ ^ 2) + self0
 --> C : ∑ x_1, ∑ x_2, ww (‖x x_2 - x x_1‖ ^ 2) - 14 * (14 * 1e-6) ≤ ∑ x_1, ∑ x_2, 1 / ‖x x_2 - x x_1‖ + (14 * ww 0 - 14 * 1e-6)
 linarith
end
def rho (e : ℝ) (a : ℕ) (x : Space) := √(‖x-NX a‖^2+e)
def fld (e : ℝ) (k : Fin 3) (x : Space) := ∑ a : Fin 7,fr a (rho e a x)/rho e a x*(x k-NX a k)
def dfl (e : ℝ) (k : Fin 3) (x : Space) := ∑ a : Fin 7,(fr a (rho e a x)/rho e a x-(slope' a (rho e a x)+fr a (rho e a x)/rho e a x)*((x k-NX a k)^2/rho e a x^2))
lemma loc (F : Facts) {e} (h : 0<e) (x) : ∑ a : Fin 7,mu a ≤ ∑ k,(dfl e k x-fld e k x^2)/2+∑ a : Fin 7,UU a (‖x-NX a‖^2)-∑ a : Fin 7,ZZ a/rho e a x := by
 have p (a) : 0<rho e a x := by unfold rho; /-> ⊢ 0 < √(‖x - NX a‖ ^ 2 + e) -/ positivity
 have q (a) : rho e a x^2=‖x-NX a‖^2+e := Real.sq_sqrt (by positivity)
 have C (a) : ∃ i,In (rho e a x) i := cell rr 5000 (F.2.2.1.1.le.trans (p a).le)
 choose I hI using C
 --> I : ℕ → ℕ;  hI : ∀ (a : ℕ), In (rho e a x) (I a)
 let w := fun a : Fin 7 => fr a (rho e a x)/rho e a x
 have wp (a) : 0<w a := div_pos (sig F a (p a).le).2.2 (p a)
 let d := fun a b : Fin 7 => ∑ k,(x k-NX a k)*(x k-NX b k)
 have A : ∑ k,fld e k x^2=∑ a,∑ b,w a*w b*d a b := by
  simp only [fld,sq,sum_mul_sum]; rw [sum_comm]; refine sum_congr rfl fun a _ => ?_
  --> a : Fin 7;  x✝ : a ∈ univ
  --> ⊢ ∑ x_1, ∑ j, fr (↑a) (rho e (↑a) x) / rho e (↑a) x * (x.ofLp x_1 - (NX ↑a).ofLp x_1) * (fr (↑j) (rho e (↑j) x) / rho e (↑j) x * (x.ofLp x_1 - (NX ↑j).ofLp x_1)) = ∑ b, w a * w b * d a b
  rw [sum_comm]; refine sum_congr rfl fun b _ => ?_
  --> b : Fin 7;  x✝ : b ∈ univ
  --> ⊢ ∑ x_1, … * (fr (↑b) (rho e (↑b) x) / rho e (↑b) x * (x.ofLp x_1 - (NX ↑b).ofLp x_1)) = w a * w b * d a b
  simp only [d,w,Fin.sum_univ_three]; ring
 have B : ∑ a,∑ b,(w a*w b*d a b-2*uu a b (I a)) ≤ ∑ a : Fin 7,fr a (rho e a x)^2+0 := by
  rw [tri]; refine add_le_add (sum_le_sum fun a _ => ?_) (sum_nonpos fun a _ => sum_nonpos fun b m => ?_)
  --> a : Fin 7;  x✝ : a ∈ univ  ⊢ w a * w a * d a a - 2 * uu (↑a) (↑a) (I ↑a) ≤ fr (↑a) (rho e (↑a) x) ^ 2
  · rw [(F.2.2.2.2.2.1 a a.2 _ (hI a).1).1,mul_zero,sub_zero]
    --> ⊢ w a * w a * d a a ≤ fr (↑a) (rho e (↑a) x) ^ 2
    have : d a a ≤ rho e a x^2 := by rw [q,nsq]; simp only [d,sq]; /-> ⊢ ∑ x_1, (x.ofLp x_1 - (NX ↑a).ofLp x_1) * (x.ofLp x_1 - (NX ↑a).ofLp x_1) ≤ ∑ x_1, (x.ofLp x_1 - (NX ↑a).ofLp x_1) * (x.ofLp x_1 - (NX ↑a).ofLp x_1) + e -/ linarith
    refine (mul_le_mul_of_nonneg_left this (mul_self_nonneg _)).trans_eq ?_
    --> ⊢ w a * w a * rho e (↑a) x ^ 2 = fr (↑a) (rho e (↑a) x) ^ 2
    have := p a; simp only [w]; /-> this : 0 < rho e (↑a) x  ⊢ fr (↑a) (rho e (↑a) x) / rho e (↑a) x * (fr (↑a) (rho e (↑a) x) / rho e (↑a) x) * rho e (↑a) x ^ 2 = fr (↑a) (rho e (↑a) x) ^ 2 -/ field_simp
  --> a : Fin 7;  x✝ : a ∈ univ;  b : Fin 7;  m : b ∈ Iio a
  --> ⊢ w a * w b * d a b - 2 * uu (↑a) (↑b) (I ↑a) + (w b * w a * d b a - 2 * uu (↑b) (↑a) (I ↑b)) ≤ 0
  · have H := cro F a b (mem_Iio.1 m) (d:=d a b+e) (p a) (p b) (hI a) (hI b) (by simp only [q,DDe,nsq,d,Fin.sum_univ_three]; ring) (abs_le_of_sq_le_sq (by
     --> ⊢ (d a b + e) ^ 2 ≤ (rho e (↑a) x * rho e (↑b) x) ^ 2
     have u : d a b^2 ≤ ‖x-NX a‖^2*‖x-NX b‖^2 := by rw [nsq,nsq]; /-> ⊢ d a b ^ 2 ≤ (∑ k, (x.ofLp k - (NX ↑a).ofLp k) ^ 2) * ∑ k, (x.ofLp k - (NX ↑b).ofLp k) ^ 2 -/ exact sum_mul_sq_le_sq_mul_sq _ _ _
     have v : 2*d a b ≤ ‖x-NX a‖^2+‖x-NX b‖^2 := by
      have := sq_nonneg ‖NX a-NX b‖
      --> this : 0 ≤ ‖NX ↑a - NX ↑b‖ ^ 2
      simp only [nsq,d,Fin.sum_univ_three] at this ⊢; linarith only [this]
     rw [mul_pow,q,q]; nlinarith only [u,v,h]) (mul_pos (p a) (p b)).le)
    --> H : fr (↑a) (rho e (↑a) x) * fr (↑b) (rho e (↑b) x) * ((d a b + e) / (rho e (↑a) x * rho e (↑b) x)) ≤ uu (↑a) (↑b) (I ↑a) + uu (↑b) (↑a) (I ↑b)
    have s : d b a=d a b := by simp only [d,mul_comm]
    have H : w a*w b*(d a b+e) ≤ _ := le_trans (le_of_eq (by simp only [w]; ring)) H
    --> H : w a * w b * (d a b + e) ≤ uu (↑a) (↑b) (I ↑a) + uu (↑b) (↑a) (I ↑b)
    rw [s]; /-> ⊢ w a * w b * d a b - 2 * uu (↑a) (↑b) (I ↑a) + (w b * w a * d a b - 2 * uu (↑b) (↑a) (I ↑b)) ≤ 0 -/ linarith only [H,mul_pos (mul_pos (wp a) (wp b)) h]
 have D : ∑ a : Fin 7,(2*fr a (rho e a x)/rho e a x-slope' a (rho e a x)) ≤ ∑ k,dfl e k x := by
  unfold dfl; rw [sum_comm]; refine sum_le_sum fun a _ => ?_
  --> a : Fin 7;  x✝ : a ∈ univ
  --> ⊢ … - slope' (↑a) (rho e (↑a) x) ≤ ∑ x_1, (fr (↑a) (rho e (↑a) x) / rho e (↑a) x - (slope' (↑a) (rho e (↑a) x) + fr (↑a) (rho e (↑a) x) / rho e (↑a) x) * ((x.ofLp x_1 - (NX ↑a).ofLp x_1) ^ 2 / rho e (↑a) x ^ 2))
  rw [sum_sub_distrib,Fin.sum_const,← mul_sum,← sum_div,← nsq]
  --> ⊢ … ≤ 3 • (fr (↑a) (rho e (↑a) x) / rho e (↑a) x) - … * (‖x - NX ↑a‖ ^ 2 / rho e (↑a) x ^ 2)
  have u : ‖x-NX a‖^2/rho e a x^2 ≤ 1 := div_le_one_of_le₀ (by linarith [q a]) (sq_nonneg _)
  have v : 0 ≤ slope' a (rho e a x)+w a := by have := wp a; have := Zp a; have := (sig F a (p a).le).2.1; unfold slope'; /-> this✝¹ : 0 < w a;  this✝ : 0 < ZZ ↑a;  this : 0 ≤ QQ (↑a) (rho e (↑a) x)  ⊢ 0 ≤ fr (↑a) (rho e (↑a) x) ^ 2 * QQ (↑a) (rho e (↑a) x) / ZZ ↑a + w a -/ positivity
  have := mul_le_mul_of_nonneg_left u v
  --> this : (slope' (↑a) (rho e (↑a) x) + w a) * (‖x - NX ↑a‖ ^ 2 / rho e (↑a) x ^ 2) ≤ (slope' (↑a) (rho e (↑a) x) + w a) * 1
  simp only [w,nsmul_eq_mul,mul_div_assoc,Nat.cast_ofNat] at this ⊢; /-> this : (slope' (↑a) (rho e (↑a) x) + fr (↑a) (rho e (↑a) x) / rho e (↑a) x) * … ≤ (slope' (↑a) (rho e (↑a) x) + fr (↑a) (rho e (↑a) x) / rho e (↑a) x) * 1  ⊢ 2 * … - slope' (↑a) (rho e (↑a) x) ≤ 3 * (fr (↑a) (rho e (↑a) x) / rho e (↑a) x) - … -/ linarith only [this]
 have R := sum_le_sum (s:=univ) fun (a : Fin 7) _ => rad F a (p a) (hI a)
 --> R : ∑ i, (mu ↑i + fr (↑i) (rho e (↑i) x) ^ 2 / 2 + ∑ b, uu (↑i) (↑b) (I ↑i)) ≤ ∑ i, (UU (↑i) (rho e (↑i) x ^ 2) + (2 * fr (↑i) (rho e (↑i) x) / rho e (↑i) x - slope' (↑i) (rho e (↑i) x)) / 2 - ZZ ↑i / rho e (↑i) x)
 have U := sum_le_sum (s:=univ) fun (a : Fin 7) _ => (Um F a (r:=‖x-NX a‖^2) (s:=rho e a x^2) (by linarith [q a])).2
 --> U : ∑ i, UU (↑i) (rho e (↑i) x ^ 2) ≤ ∑ i, UU (↑i) (‖x - NX ↑i‖ ^ 2)
 simp only [sum_add_distrib,sum_sub_distrib,← sum_div,← mul_sum] at B D R ⊢
 --> B : ∑ x, ∑ x_1, w x * w x_1 * d x x_1 - 2 * ∑ i, ∑ i_1, uu (↑i) (↑i_1) (I ↑i) ≤ ∑ a, fr (↑a) (rho e (↑a) x) ^ 2 + 0
 --> D : ∑ x_1, 2 * fr (↑x_1) (rho e (↑x_1) x) / rho e (↑x_1) x - ∑ x_1, slope' (↑x_1) (rho e (↑x_1) x) ≤ ∑ k, dfl e k x
 --> R : ∑ x, mu ↑x + (∑ i, fr (↑i) (rho e (↑i) x) ^ 2) / 2 + ∑ x, ∑ b, uu (↑x) (↑b) (I ↑x) ≤ ∑ x_1, UU (↑x_1) (rho e (↑x_1) x ^ 2) + (∑ x_1, 2 * fr (↑x_1) (rho e (↑x_1) x) / rho e (↑x_1) x - ∑ x_1, slope' (↑x_1) (rho e (↑x_1) x)) / 2 - ∑ x_1, ZZ ↑x_1 / rho e (↑x_1) x
 --> ⊢ ∑ a, mu ↑a ≤ (∑ x_1, dfl e x_1 x - ∑ x_1, fld e x_1 x ^ 2) / 2 + ∑ a, UU (↑a) (‖x - NX ↑a‖ ^ 2) - ∑ a, ZZ ↑a / rho e (↑a) x
 linarith
lemma dfr (F : Facts) (a : Fin 7) {r} (h : 0 ≤ r) : HasDerivAt (fr a) (-slope' a r) r := by
 have := (sig F a h).1; have := Zp a
 --> this✝ : 0 ≤ PP (↑a) r;  this : 0 < ZZ ↑a
 have d : HasDerivAt (fun r => r*PP a r) (QQ a r) r := by
  simp only [PP,mul_sum,mul_left_comm _ (pc _ _),← pow_succ']
  --> ⊢ HasDerivAt (fun r => ∑ x ∈ range 8, pc (↑a) x * r ^ (x + 1)) (QQ (↑a) r) r
  exact HasDerivAt.fun_sum fun l _ => ((hasDerivAt_pow (l+1) r).const_mul _).congr_deriv (by simp; /-> l : ℕ;  x✝ : l ∈ range 8  ⊢ pc (↑a) l * ((↑l + 1) * r ^ l) = (↑l + 1) * (pc (↑a) l * r ^ l) -/ ring)
 exact ((hasDerivAt_const r (ZZ a)).div (d.const_add 1) (by positivity)).congr_deriv (by unfold slope' fr; field_simp; /-> ⊢ 0 * (1 + r * PP (↑a) r) - ZZ ↑a * QQ (↑a) r = -(ZZ ↑a * QQ (↑a) r) -/ ring)
lemma sfl (F : Facts) {e} (h : 0<e) (i k) : ContDiff ℝ 1 (fun x : X => fld e k (x i)) := by
 refine ContDiff.sum fun a _ => ?_
 --> a : Fin 7;  x✝ : a ∈ univ
 --> ⊢ ContDiff ℝ 1 fun x => fr (↑a) (rho e (↑a) (x i)) / rho e (↑a) (x i) * ((x i).ofLp k - (NX ↑a).ofLp k)
 have p (x) : 0<rho e a x := by unfold rho; /-> ⊢ 0 < √(‖x - NX ↑a‖ ^ 2 + e) -/ positivity
 have s : ContDiff ℝ 1 fun x : X => rho e a (x i) := ContDiff.sqrt (by simp only [nsq]; fun_prop) fun x => by positivity
 refine ((contDiff_const.div (contDiff_const.add (s.mul (ContDiff.sum fun l _ => contDiff_const.mul (s.pow l)))) fun x => ?_).div s fun x => (p _).ne').mul (by fun_prop)
 --> x : X  ⊢ 1 + rho e (↑a) (x i) * ∑ i_1 ∈ range 8, pc (↑a) i_1 * rho e (↑a) (x i) ^ i_1 ≠ 0
 exact (add_pos_of_pos_of_nonneg one_pos (mul_nonneg (p _).le (sig F a (p _).le).1)).ne'
lemma dfe (F : Facts) {e} (h : 0<e) (i k x) : fderiv ℝ (fun x : X => fld e k (x i)) x (ev i k)=dfl e k (x i) := by
 refine line ((sfl F h i k).differentiable (by simp) x) ?_
 --> ⊢ HasDerivAt (fun t => fld e k ((x + t • ev i k) i)) (dfl e k (x i)) 0
 simp only [ev,Pi.add_apply,Pi.smul_apply,Pi.single_eq_same]
 --> ⊢ HasDerivAt (fun t => fld e k (x i + t • EuclideanSpace.single k 1)) (dfl e k (x i)) 0
 refine HasDerivAt.fun_sum fun a _ => ?_
 --> a : Fin 7;  x✝ : a ∈ univ
 --> ⊢ HasDerivAt (fun t => fr (↑a) (rho e (↑a) …) / rho e (↑a) (x i + t • EuclideanSpace.single k 1) * ((x i + t • EuclideanSpace.single k 1).ofLp k - (NX ↑a).ofLp k)) (fr (↑a) (rho e (↑a) (x i)) / rho e (↑a) (x i) - (slope' (↑a) (rho e (↑a) (x i)) + fr (↑a) (rho e (↑a) (x i)) / rho e (↑a) (x i)) * (((x i).ofLp k - (NX ↑a).ofLp k) ^ 2 / rho e (↑a) (x i) ^ 2)) 0
 have p (x) : 0<rho e a x := by unfold rho; positivity
 have r : HasDerivAt (fun t : ℝ => rho e a (x i+t • EuclideanSpace.single k 1)) ((x i k-NX a k)/rho e a (x i)) 0 := (((dn (x i) (NX a) k).add_const e).sqrt (by positivity)).congr_deriv (by simp [rho]; /-> ⊢ 2 * ((x i).ofLp k - (NX ↑a).ofLp k) / (2 * √(‖x i - NX ↑a‖ ^ 2 + e)) = ((x i).ofLp k - (NX ↑a).ofLp k) / √(‖x i - NX ↑a‖ ^ 2 + e) -/ field_simp)
 have l : HasDerivAt (fun t : ℝ => (x i+t • EuclideanSpace.single k 1 : Space) k-NX a k) 1 0 := by simp; /-> ⊢ HasDerivAt (HAdd.hAdd ((x i).ofLp k)) 1 0 -/ exact (hasDerivAt_id' (0:ℝ)).const_add _
 refine ((((dfr F a (p (x i+(0:ℝ) • EuclideanSpace.single k 1)).le).comp (0:ℝ) r).div r (p _).ne').mul l).congr_deriv ?_
 have := p (x i); simp; field_simp; /-> this : 0 < rho e (↑a) (x i)  ⊢ ((x i).ofLp k - (NX ↑a).ofLp k) ^ 2 * (-(slope' (↑a) (rho e (↑a) (x i)) * rho e (↑a) (x i)) - fr (↑a) (rho e (↑a) (x i))) + rho e (↑a) (x i) ^ 2 * fr (↑a) (rho e (↑a) (x i)) = rho e (↑a) (x i) ^ 2 * fr (↑a) (rho e (↑a) (x i)) - ((x i).ofLp k - (NX ↑a).ofLp k) ^ 2 * (slope' (↑a) (rho e (↑a) (x i)) * rho e (↑a) (x i) + fr (↑a) (rho e (↑a) (x i))) -/ ring
lemma ci {f g : X → ℝ} (s : Mol.IsState f) (c : Continuous g) : Integrable fun x => g x*f x^2 := by
 simp only [sq]; /-> ⊢ Integrable (fun x => g x * (f x * f x)) volume -/ exact (c.mul (s.1.continuous.mul s.1.continuous)).integrable_of_hasCompactSupport s.2.1.mul_left.mul_left
lemma barta {f g : X → ℝ} (s : Mol.IsState f) (c : ContDiff ℝ 1 g) (v) : ∃ a,0 ≤ a ∧ HI (fun x => fderiv ℝ f x v^2/2-(fderiv ℝ g x v-g x^2)/2*f x^2) a := by
 have cf := s.1.continuous; have cg := c.continuous
 --> cf : Continuous f;  cg : Continuous g
 have df : Continuous fun x => fderiv ℝ f x v := (s.1.continuous_fderiv (by simp)).clm_apply continuous_const
 have dg : Continuous fun x => fderiv ℝ g x v := (c.continuous_fderiv (by simp)).clm_apply continuous_const
 have D := s.1.differentiable (by simp)
 --> D : Differentiable ℝ f
 have e (x) : fderiv ℝ (fun x => f x^2) x v=2*fderiv ℝ f x v*f x := by rw [((D x).hasFDerivAt.pow 2).fderiv]; simp; /-> ⊢ 2 * f x * (fderiv ℝ f x) v = 2 * (fderiv ℝ f x) v * f x -/ ring
 have I : Integrable fun x => g x*fderiv ℝ (fun x => f x^2) x v := by
  simp only [e]; /-> ⊢ Integrable (fun x => g x * (2 * (fderiv ℝ f x) v * f x)) volume -/ exact (cg.mul ((continuous_const.mul df).mul cf)).integrable_of_hasCompactSupport s.2.1.mul_left.mul_left
 have A : HI _ _ := ⟨I,integral_mul_fderiv_eq_neg_fderiv_mul_of_integrable (ci s dg) I (ci s cg) (fun x _ => c.differentiable (by simp) x) (fun x _ => (D x).pow 2)⟩
 --> A : HI (fun x => g x * (fderiv ℝ (fun x => f x ^ 2) x) v) (-∫ (x : X), (fderiv ℝ g x) v * f x ^ 2)
 have u := df.add (cg.mul cf)
 --> u : Continuous ((fun x => (fderiv ℝ f x) v) + g * f)
 have B : HI _ _ := ⟨(u.mul u).integrable_of_hasCompactSupport ((s.2.1.fderiv_apply ℝ v).add s.2.1.mul_left).mul_left,rfl⟩
 --> B : HI (((fun x => (fderiv ℝ f x) v) + g * f) * ((fun x => (fderiv ℝ f x) v) + g * f)) (∫ (x : X), (((fun x => (fderiv ℝ f x) v) + g * f) * ((fun x => (fderiv ℝ f x) v) + g * f)) x)
 refine ⟨_,?_,((B.sub (A.add ⟨ci s dg,rfl⟩)).div 2).cg (fun x => by simp only [e,Pi.mul_apply,Pi.add_apply]; ring) rfl⟩
 --> ⊢ 0 ≤ ((∫ (x : X), (((fun x => (fderiv ℝ f x) v) + g * f) * ((fun x => (fderiv ℝ f x) v) + g * f)) x) - ((-∫ (x : X), (fderiv ℝ g x) v * f x ^ 2) + ∫ (x : X), (fderiv ℝ g x) v * f x ^ 2)) / 2
 rw [neg_add_cancel,sub_zero]; /-> ⊢ 0 ≤ (∫ (x : X), (((fun x => (fderiv ℝ f x) v) + g * f) * ((fun x => (fderiv ℝ f x) v) + g * f)) x) / 2 -/ exact div_nonneg (integral_nonneg fun x => mul_self_nonneg _) two_pos.le
lemma gint {f w : X → ℝ} (s : Mol.IsState f) (h : Integrable fun x : X => w x*∏ i,ga 1 0 (x i)) : Integrable fun x => w x*f x^2 := by
 have p (x : X) : ∏ i,ga 1 0 (x i)≠0 := by unfold ga; /-> ⊢ ∏ i, Real.exp (-1 * ‖x i - 0‖ ^ 2) ≠ 0 -/ positivity
 have c : Continuous fun x : X => (∏ i,ga 1 0 (x i))⁻¹ := Continuous.inv₀ (by unfold ga; fun_prop) p
 have d := (c.mul s.1.continuous).mul s.1.continuous
 --> d : Continuous ((fun x => (∏ i, ga 1 0 (x i))⁻¹) * f * f)
 obtain ⟨M,m⟩ := s.2.1.mul_left.exists_bound_of_continuous d
 --> M : ℝ;  m : ∀ (x : Fin 14 → Space), ‖((fun x => (∏ i, ga 1 0 (x i))⁻¹) * f * f) x‖ ≤ M
 exact (h.bdd_mul d.aestronglyMeasurable (.of_forall m)).congr (.of_forall fun x => by have := p x; simp only [Pi.mul_apply]; /-> x : X;  this : ∏ i, ga 1 0 (x i) ≠ 0  ⊢ (∏ i, ga 1 0 (x i))⁻¹ * f x * f x * (w x * ∏ i, ga 1 0 (x i)) = w x * f x ^ 2 -/ field_simp)
open Filter Topology in
lemma lower (F : Facts) {f} (s : Mol.IsState f) : low ≤ Mol.energy f := by
 have I1 (i a) : Integrable fun x : X => 1/‖x i-NX a‖*f x^2 := gint s ((one i (fun _ _ => gi one_pos 0) (c1 one_pos 0 (NX a))).cg (fun x => by rw [← mul_prod_erase univ _ (mem_univ i),mul_assoc]) rfl).1
 have I2 (i j) : Integrable fun x : X => 1/‖x j-x i‖*f x^2 := by
  by_cases e : j=i
  --> e : j = i
  · simp [e]
  --> e : ¬j = i
  · exact gint s (two e (fun _ => gi one_pos 0) (c2 one_pos one_pos 0 0)).1
 have ae : ∀ᵐ x : X,∀ i j,i≠j → x i≠x j := by
  refine ae_all_iff.2 fun i => ae_all_iff.2 fun j => eventually_imp_distrib_left.2 fun n => ?_
  --> i j : Fin 14;  n : i ≠ j  ⊢ ∀ᵐ (x : X), x i ≠ x j
  have := Measure.addHaar_submodule (volume : Measure X) (LinearMap.eqLocus (LinearMap.proj i : X →ₗ[ℝ] Space) (LinearMap.proj j)) (fun h => by
   --> h : (LinearMap.proj i).eqLocus (LinearMap.proj j) = ⊤  ⊢ False
   have := Submodule.eq_top_iff'.1 h (ev i 0); /-> this : ev i 0 ∈ (LinearMap.proj i).eqLocus (LinearMap.proj j) -/ simp [ev,n.symm] at this)
  --> this : volume ↑((LinearMap.proj i).eqLocus (LinearMap.proj j)) = 0
  exact measure_eq_zero_iff_ae_notMem.1 this
 have K (i k) : Integrable fun x => fderiv ℝ f x (ev i k)^2 := by
  have d : Continuous fun x => fderiv ℝ f x (ev i k) := (s.1.continuous_fderiv (by simp)).clm_apply continuous_const
  simp only [sq]; /-> ⊢ Integrable (fun x => (fderiv ℝ f x) (ev i k) * (fderiv ℝ f x) (ev i k)) volume -/ exact (d.mul d).integrable_of_hasCompactSupport (s.2.1.fderiv_apply ℝ _).mul_left
 let v := fun (i : Fin 14) (a : ℕ) (e : ℝ) => ∫ x : X,1/rho e a (x i)*f x^2
 obtain ⟨T,A⟩ : ∃ T,HI (fun x => ∑ i,∑ k,fderiv ℝ f x (ev i k)^2/2+(∑ i,∑ j,1/‖x j-x i‖*f x^2)/2+enuc*f x^2) T :=
  ⟨_,((HI.sum univ fun i _ => HI.sum univ fun k _ => HI.div ⟨K i k,rfl⟩ 2).add ((HI.sum univ fun i _ => HI.sum univ fun j _ => ⟨I2 i j,rfl⟩).div 2)).add ⟨ci s continuous_const,rfl⟩⟩
 have E : Mol.energy f=T-∑ a : Fin 7,ZZ a*∑ i,∫ x : X,1/‖x i-NX a‖*f x^2 :=
  ((A.sub (HI.sum univ fun (a : Fin 7) _ => (HI.sum univ fun i _ => ⟨I1 i a,rfl⟩).mul (ZZ a))).cg (fun x => by simp only [kin,pot,← sum_mul,← mul_assoc]; ring) rfl).2
 have I3 {e} (h : 0<e) (i a) : Integrable fun x : X => 1/rho e a (x i)*f x^2 := ci s (continuous_const.div (by unfold rho; fun_prop) fun x => by unfold rho; /-> e : ℝ;  h : 0 < e;  i : Fin 14;  a : ℕ;  x : X  ⊢ √(‖x i - NX a‖ ^ 2 + e) ≠ 0 -/ positivity)
 have L (i a) : Tendsto (v i a) (𝓝[>] 0) (𝓝 (∫ x : X,1/‖x i-NX a‖*f x^2)) := by
  have n : ∀ᵐ x : X,0<‖x i-NX a‖ := (Measure.ae_eval_ne (fun _ : Fin 14 => (volume : Measure Space)) i (NX a)).mono fun x h => norm_pos_iff.2 (sub_ne_zero.2 h)
  refine tendsto_integral_filter_of_dominated_convergence _ (eventually_nhdsWithin_of_forall fun e h => (I3 h i a).1) (eventually_nhdsWithin_of_forall fun e (h : 0<e) => n.mono fun x p => ?_) (I1 i a) (n.mono fun x p => ?_)
  --> e : ℝ;  h : 0 < e;  x : X;  p : 0 < ‖x i - NX a‖
  --> ⊢ ‖1 / rho e a (x i) * f x ^ 2‖ ≤ 1 / ‖x i - NX a‖ * f x ^ 2
  · rw [Real.norm_of_nonneg (by unfold rho; positivity)]; gcongr; /-> ⊢ ‖x i - NX a‖ ≤ rho e a (x i) -/ exact Real.le_sqrt_of_sq_le (by linarith)
  --> x : X;  p : 0 < ‖x i - NX a‖
  --> ⊢ Tendsto (fun n => 1 / rho n a (x i) * f x ^ 2) (𝓝[>] 0) (𝓝 (1 / ‖x i - NX a‖ * f x ^ 2))
  · exact (tendsto_const_nhds.div ((Continuous.tendsto' (f:=fun e => rho e a (x i)) (by unfold rho; fun_prop) 0 _ (by simp [rho])).mono_left nhdsWithin_le_nhds) p.ne').mul_const _
 rw [E]
 --> ⊢ low ≤ T - ∑ a, ZZ ↑a * ∑ i, ∫ (x : X), 1 / ‖x i - NX ↑a‖ * f x ^ 2
 refine ge_of_tendsto ((tendsto_finset_sum univ fun (a : Fin 7) _ => (tendsto_finset_sum univ fun i _ => L i a).const_mul (ZZ a)).const_sub T) (eventually_nhdsWithin_of_forall fun e (h : 0<e) => ?_)
 --> e : ℝ;  h : 0 < e  ⊢ low ≤ T - ∑ c, ZZ ↑c * ∑ c_1, v c_1 (↑c) e
 choose b bp hb using fun i k => barta s (sfl F h i k) (ev i k)
 --> b : Fin 14 → Fin 3 → ℝ;  bp : ∀ (i : Fin 14) (k : Fin 3), 0 ≤ b i k
 --> hb : ∀ (i : Fin 14) (k : Fin 3), HI (fun x => (fderiv ℝ f x) (ev i k) ^ 2 / 2 - ((fderiv ℝ (fun x => fld e k (x i)) x) (ev i k) - fld e k (x i) ^ 2) / 2 * f x ^ 2) (b i k)
 have B := (HI.sum univ fun i _ => HI.sum univ fun k _ => hb i k).add (HI.mul ⟨integrable_of_integral_eq_one s.2.2.2,s.2.2.2⟩ low)
 --> B : HI (fun x => ∑ i, ∑ i_1, ((fderiv ℝ f x) (ev i i_1) ^ 2 / 2 - ((fderiv ℝ (fun x => fld e i_1 (x i)) x) (ev i i_1) - fld e i_1 (x i) ^ 2) / 2 * f x ^ 2) + low * f x ^ 2) (∑ i, ∑ i_1, b i i_1 + low * 1)
 have C := A.sub (HI.sum univ fun (a : Fin 7) _ => (HI.sum univ (a:=fun i => v i a e) fun i _ => ⟨I3 h i a,rfl⟩).mul (ZZ a))
 --> C : HI (fun x => ∑ i, ∑ k, (fderiv ℝ f x) (ev i k) ^ 2 / 2 + (∑ i, ∑ j, 1 / ‖x j - x i‖ * f x ^ 2) / 2 + enuc * f x ^ 2 - ∑ i, ZZ ↑i * ∑ i_1, 1 / rho e (↑i) (x i_1) * f x ^ 2) (T - ∑ i, ZZ ↑i * ∑ i_1, v i_1 (↑i) e)
 have M := integral_mono_ae B.1 C.1 (ae.mono fun x n => by
  --> x : X;  n : ∀ (i j : Fin 14), i ≠ j → x i ≠ x j
  --> ⊢ (fun x => ∑ i, ∑ i_1, ((fderiv ℝ f x) (ev i i_1) ^ 2 / 2 - ((fderiv ℝ (fun x => fld e i_1 (x i)) x) (ev i i_1) - fld e i_1 (x i) ^ 2) / 2 * f x ^ 2) + low * f x ^ 2) x ≤ (fun x => ∑ i, ∑ k, (fderiv ℝ f x) (ev i k) ^ 2 / 2 + (∑ i, ∑ j, 1 / ‖x j - x i‖ * f x ^ 2) / 2 + enuc * f x ^ 2 - ∑ i, ZZ ↑i * ∑ i_1, 1 / rho e (↑i) (x i_1) * f x ^ 2) x
  have O := ons F x n
  --> O : ∑ i, ∑ a, UU (↑a) (‖x i - NX ↑a‖ ^ 2) - self0 / 2 - 7 * ww 0 - 91e-6 ≤ (∑ i, ∑ j, 1 / ‖x j - x i‖) / 2
  have P := sum_le_sum (s:=univ) fun i _ => loc F h (x i)
  --> P : ∑ i, ∑ a, mu ↑a ≤ ∑ i, (∑ k, (dfl e k (x i) - fld e k (x i) ^ 2) / 2 + ∑ a, UU (↑a) (‖x i - NX ↑a‖ ^ 2) - ∑ a, ZZ ↑a / rho e (↑a) (x i))
  have S : ∑ i,∑ a : Fin 7,ZZ a/rho e a (x i)=∑ a : Fin 7,ZZ a*∑ i,1/rho e a (x i) := by rw [sum_comm]; /-> ⊢ ∑ y, ∑ x_1, ZZ ↑y / rho e (↑y) (x x_1) = ∑ a, ZZ ↑a * ∑ i, 1 / rho e (↑a) (x i) -/ simp only [mul_sum,mul_one_div]
  rw [Fin.sum_const,sum_sub_distrib,sum_add_distrib,S,nsmul_eq_mul] at P
  --> P : ↑14 * ∑ a, mu ↑a ≤ ∑ x_1, ∑ k, (dfl e k (x x_1) - fld e k (x x_1) ^ 2) / 2 + ∑ x_1, ∑ a, UU (↑a) (‖x x_1 - NX ↑a‖ ^ 2) - ∑ a, ZZ ↑a * ∑ i, 1 / rho e (↑a) (x i)
  have := mul_le_mul_of_nonneg_right (add_le_add O P) (sq_nonneg (f x))
  --> this : (∑ i, ∑ a, UU (↑a) (‖x i - NX ↑a‖ ^ 2) - self0 / 2 - 7 * ww 0 - 91e-6 + ↑14 * ∑ a, mu ↑a) * f x ^ 2 ≤ ((∑ i, ∑ j, 1 / ‖x j - x i‖) / 2 + (∑ x_1, ∑ k, (dfl e k (x x_1) - fld e k (x x_1) ^ 2) / 2 + ∑ x_1, ∑ a, UU (↑a) (‖x x_1 - NX ↑a‖ ^ 2) - ∑ a, ZZ ↑a * ∑ i, 1 / rho e (↑a) (x i))) * f x ^ 2
  simp only [dfe F h,sum_sub_distrib,← sum_mul,← mul_assoc,low,sum_range]
  --> ⊢ ∑ x_1, ∑ x_2, (fderiv ℝ f x) (ev x_1 x_2) ^ 2 / 2 - (∑ i, ∑ i_1, (dfl e i_1 (x i) - fld e i_1 (x i) ^ 2) / 2) * f x ^ 2 + (14 * ∑ i, mu ↑i - self0 / 2 - 7 * ww 0 - 91e-6 + enuc) * f x ^ 2 ≤ … + (∑ i, ∑ i_1, 1 / ‖x i_1 - x i‖) * f x ^ 2 / 2 + enuc * f x ^ 2 - (∑ i, ZZ ↑i * ∑ i_1, 1 / rho e (↑i) (x i_1)) * f x ^ 2
  push_cast at this; /-> this : (… + 14 * ∑ a, mu ↑a) * f x ^ 2 ≤ ((∑ i, ∑ j, 1 / ‖x j - x i‖) / 2 + (… + ∑ i, ∑ a, UU (↑a) (‖x i - NX ↑a‖ ^ 2) - …)) * f x ^ 2 -/ linarith only [this])
 --> M : ∫ (x : X), ∑ i, ∑ i_1, ((fderiv ℝ f x) (ev i i_1) ^ 2 / 2 - ((fderiv ℝ (fun x => fld e i_1 (x i)) x) (ev i i_1) - fld e i_1 (x i) ^ 2) / 2 * f x ^ 2) + low * f x ^ 2 ≤ ∫ (x : X), ∑ i, ∑ k, (fderiv ℝ f x) (ev i k) ^ 2 / 2 + (∑ i, ∑ j, 1 / ‖x j - x i‖ * f x ^ 2) / 2 + enuc * f x ^ 2 - ∑ i, ZZ ↑i * ∑ i_1, 1 / rho e (↑i) (x i_1) * f x ^ 2
 rw [B.2,C.2] at M
 --> M : ∑ i, ∑ i_1, b i i_1 + low * 1 ≤ T - ∑ i, ZZ ↑i * ∑ i_1, v i_1 (↑i) e
 linarith only [M,sum_nonneg (s:=univ) fun i _ => sum_nonneg (s:=univ) fun k _ => bp i k]
theorem main : Facts → Claim (-88.7872) ∧ ¬Claim (-42.1416) := by
 intro F
 --> F : Facts
 obtain ⟨⟨f,s⟩,u⟩ := upper F
 --> u : ∀ (E : ℝ), (∀ (f : (Fin 14 → Space) → ℝ), Mol.IsState f → E ≤ Mol.energy f) → E ≤ upp
 --> f : (Fin 14 → Space) → ℝ;  s : Mol.IsState f
 have n := F.2.2.2.2.2.2.2.1
 --> n : -88.7872 ≤ low ∧ upp < -42.1416
 have l : ∀ e ∈ Mol.energy '' {f | Mol.IsState f},low ≤ e := by rintro _ ⟨g,h,rfl⟩; /-> g : (Fin 14 → Space) → ℝ;  h : g ∈ {f | Mol.IsState f}  ⊢ low ≤ Mol.energy g -/ exact lower F h
 exact ⟨n.1.trans (le_csInf ⟨_,f,s,rfl⟩ l),not_le.2 ((u quantity fun g h => csInf_le ⟨low,l⟩ ⟨g,h,rfl⟩).trans_lt n.2)⟩
```
